# H₆²⁺: spin 2 and given symmetry: bounds proved in Lean

## Problem

I want rigorous lower and upper bounds on the lowest energy, in hartree, of H₆²⁺ as a prism of 6 nuclei with neighbours about 2.2 bohr apart, among states with total spin 2 and a wave function that is odd under (x, y, z) → (-x, -z, -y). The Hamiltonian is the nonrelativistic Coulomb one, with fixed point nuclei, and the energy includes their repulsion. The Lean file below gives their positions in bohr.

## Result

The exact value is between -1.34486683 and -1.3395938. The bounds differ by 0.39% of the size of the lower one.

## The claim in Lean 4

```lean
import Mathlib

open MeasureTheory

abbrev Space := EuclideanSpace ℝ (Fin 3)

/-- `N` quantum particles: their masses, their potential energy, and a condition on their wave function. -/
structure Particles (N : ℕ) where
  mass : Fin N → ℝ
  potential : (Fin N → Space) → ℝ
  Allowed : ((Fin N → Space) → ℝ) → Prop

def Particles.IsState {N : ℕ} (S : Particles N) (ψ : (Fin N → Space) → ℝ) : Prop :=
  ContDiff ℝ (⊤ : ℕ∞) ψ ∧ HasCompactSupport ψ ∧ S.Allowed ψ ∧ ∫ x, ψ x ^ 2 = 1

noncomputable def kinetic {N : ℕ} (mass : Fin N → ℝ) (ψ : (Fin N → Space) → ℝ)
    (x : Fin N → Space) : ℝ :=
  ∑ i, ∑ k, fderiv ℝ ψ x (Pi.single i (EuclideanSpace.single k 1)) ^ 2 / (2 * mass i)

noncomputable def Particles.energy {N : ℕ} (S : Particles N) (ψ : (Fin N → Space) → ℝ) : ℝ :=
  ∫ x, (kinetic S.mass ψ x + S.potential x * ψ x ^ 2)

noncomputable def Particles.groundEnergy {N : ℕ} (S : Particles N) : ℝ :=
  sInf (S.energy '' {ψ | S.IsState ψ})

/-- The Pauli principle for electrons, of which the first `up` have spin up and the rest spin down. -/
def Pauli {N : ℕ} (up : ℕ) (ψ : (Fin N → Space) → ℝ) : Prop :=
  ∀ i j : Fin N, i ≠ j → (i.val < up ↔ j.val < up) → ∀ x, ψ (x ∘ Equiv.swap i j) = -ψ x

/-- The Coulomb energy of electrons at `x`, among nuclei given as (charge, position). -/
noncomputable def coulomb {N : ℕ} (nuclei : List (ℝ × Space)) (x : Fin N → Space) : ℝ :=
  ∑ i, ((∑ j ∈ Finset.Iio i, 1 / ‖x i - x j‖) - (nuclei.map fun n => n.1 / ‖x i - n.2‖).sum)

/-- The Coulomb repulsion of the nuclei, with each pair counted once. -/
noncomputable def nuclearRepulsion : List (ℝ × Space) → ℝ
  | [] => 0
  | n :: rest => (rest.map fun m => n.1 * m.1 / ‖n.2 - m.2‖).sum + nuclearRepulsion rest

/-- `N` electrons, `up` of them with spin up, among fixed nuclei. -/
noncomputable def molecule (N up : ℕ) (nuclei : List (ℝ × Space)) : Particles N where
  mass _ := 1
  potential x := coulomb nuclei x + nuclearRepulsion nuclei
  Allowed := Pauli up

/-- The same particles, with a further condition on their wave function. -/
def Particles.restrict {N : ℕ} (S : Particles N) (P : ((Fin N → Space) → ℝ) → Prop) : Particles N :=
  { S with Allowed := fun ψ => S.Allowed ψ ∧ P ψ }

/-- The same particles, with `V` added to their potential energy. -/
def Particles.perturb {N : ℕ} (S : Particles N) (V : (Fin N → Space) → ℝ) : Particles N :=
  { S with potential := fun x => S.potential x + V x }

/-- The energy levels, by the min-max principle. They are counted from 0, with multiplicity. -/
noncomputable def Particles.level {N : ℕ} (S : Particles N) (k : ℕ) : ℝ :=
  sInf {E | ∃ ψ : Fin (k + 1) → (Fin N → Space) → ℝ, ∀ c : Fin (k + 1) → ℝ, ∑ a, c a ^ 2 = 1 →
    S.IsState (∑ a, c a • ψ a) ∧ S.energy (∑ a, c a • ψ a) ≤ E}

noncomputable def mean {N : ℕ} (f ψ : (Fin N → Space) → ℝ) : ℝ :=
  ∫ x, f x * ψ x ^ 2

/-- The value of `A` in the ground state, or its least value if there are several: the lower limit of
`A ψ` as the energy of `ψ` tends to the lowest. -/
noncomputable def Particles.groundValue {N : ℕ} (S : Particles N) (A : ((Fin N → Space) → ℝ) → ℝ) : ℝ :=
  sSup {a | ∃ ε > 0, ∀ ψ, S.IsState ψ → S.energy ψ ≤ S.groundEnergy + ε → a ≤ A ψ}

/-- Applying `g` to all the positions at once multiplies `ψ` by `s`. -/
def HasSign {N : ℕ} (g : Space → Space) (s : ℝ) (ψ : (Fin N → Space) → ℝ) : Prop :=
  ∀ x, ψ (g ∘ x) = s * ψ x

noncomputable def nuclei : List (ℝ × Space) :=
  [(1, !₂[-0.635, 0.263, -1.533]), (1, !₂[-1.533, -0.635, 0.263]), (1, !₂[0.263, -1.533, -0.635]),
   (1, !₂[0.635, 1.533, -0.263]), (1, !₂[-0.263, 0.635, 1.533]), (1, !₂[1.533, -0.263, 0.635])]

noncomputable def states : Particles 4 :=
  (molecule 4 4 nuclei).restrict fun ψ =>
    HasSign (fun r => !₂[-r 0, -r 2, -r 1]) (-1) ψ

noncomputable def quantity : ℝ :=
  states.groundEnergy

def Claim (bound : ℝ) : Prop :=
  bound ≤ quantity
```

## Numerical facts

These assertions were checked in ball arithmetic. The proof assumes them, as the proposition `Facts` about exact real numbers, with their definitions in the namespace `Numerics`. A body of `...` stands for an array in the certificate.

```python
bits = 120
def exd(i0: Nat) -> Real: ...
def ce(i0: Nat, i1: Nat) -> Real: ...
def ms(i0: Nat, i1: Nat, i2: Nat) -> Real: ...
def nud(i0: Nat, i1: Nat) -> Real: ...
def nB() -> Nat: ...
def nG() -> Nat: ...
def pm(i0: Nat, i1: Nat) -> Nat: ...
def pmi(i0: Nat, i1: Nat) -> Nat: ...
def uc(i0: Nat, i1: Nat) -> Real: ...
def xc(i0: Nat, i1: Nat) -> Real: ...
def zc(i0: Nat, i1: Nat) -> Real: ...
def CC(i0: Nat, i1: Nat) -> Real: ...
def FF(i0: Nat, i1: Nat, i2: Nat) -> Real: ...
def nF() -> Nat: ...
def AA(i0: Nat, i1: Nat) -> Real: ...
def WW(i0: Nat, i1: Nat, i2: Nat, i3: Nat) -> Real: ...
def gam() -> Real: ...
def nA() -> Nat: ...
def ix4(i0: Nat, i1: Nat, i2: Nat, i3: Nat) -> Nat: ...
def ls4(i0: Nat, i1: Nat) -> Nat: ...
def nD4() -> Nat: ...
def ix3(i0: Nat, i1: Nat, i2: Nat) -> Nat: ...
def ls3(i0: Nat, i1: Nat) -> Nat: ...
def nD3() -> Nat: ...
def ell(i0: Nat) -> Real: ...
def ex(i: Nat) -> Real:
    return max(exd(i),0.001)
def nu(n: Nat, k: Nat) -> Real:
    return nud(n,k)/1000
def xo(a: Nat, b: Nat) -> Nat:
    return (a+b)%2+2*((a//2+b//2)%2)
@table(4,4)
def ch(s: Nat, g: Nat) -> Real:
    return real(1) if (s%2*(g%2)+s//2*(g//2))%2==0 else -real(1)
def dl(a: Nat, b: Nat) -> Real:
    return real(1) if a==b else real(0)
def hf(a: Nat, b: Nat) -> Real:
    return 1/2 if a==b else real(1)
def sg(a: Nat, b: Nat) -> Real:
    return real(1) if a<b else (-real(1) if b<a else real(0))
def sg3(a: Nat, b: Nat, c: Nat) -> Real:
    return sg(a,b)*sg(a,c)*sg(b,c)
def sg4(a: Nat, b: Nat, c: Nat, d: Nat) -> Real:
    return sg3(a,b,c)*sg(a,d)*sg(b,d)*sg(c,d)
def lt(a: Nat, b: Nat) -> Nat:
    return 1 if a<b else 0
def bn(a: Nat, r: Nat) -> Nat:
    return a if r==0 else (a*(a-1)//2 if r==1 else (a*(a-1)*(a-2)//6 if r==2 else a*(a-1)*(a-2)*(a-3)//24))
def rk(a: Nat, b: Nat, c: Nat, d: Nat) -> Nat:
    return bn(a,lt(b,a)+lt(c,a)+lt(d,a))
def key(a: Nat, b: Nat, c: Nat, d: Nat) -> Nat:
    return rk(a,b,c,d)+rk(b,a,c,d)+rk(c,a,b,d)+rk(d,a,b,c)
sp = sqrt(pi)/2
def F0(x: Real) -> Real:
    return boys(0,x) if x<0.0000000001234 else sp*erf(sqrt(x))/sqrt(x)
def vol(p: Real) -> Real:
    return sqrt(pi/p)**3
def kC(s: Real, d: Real) -> Real:
    return F0(d/s)/(sp*sqrt(s))
def kR(s: Real, d: Real) -> Real:
    x = d/s
    return ((d+s/2)*F0(x)+s/2*exp(-x))/(sp*sqrt(s))
def iK(a: Real, b: Real, A: Real, C: Real, B: Real) -> Real:
    return exp(-(a*b/(a+b))*(A-2*C+B))
def iP(a: Real, b: Real, A: Real, C: Real, B: Real) -> Real:
    return (a*a*A+2*a*b*C+b*b*B)/(a+b)**2
def iS(a: Real, b: Real, A: Real, C: Real, B: Real) -> Real:
    return iK(a,b,A,C,B)*vol(a+b)
def iT(a: Real, b: Real, A: Real, C: Real, B: Real) -> Real:
    m = a*b/(a+b)
    return iS(a,b,A,C,B)*m*(3-2*m*(A-2*C+B))
def iTT(a: Real, b: Real, A: Real, C: Real, B: Real) -> Real:
    m = a*b/(a+b)
    x = m*(A-2*C+B)
    return iS(a,b,A,C,B)*m*m*(15-20*x+4*x*x)
def iV(a: Real, b: Real, A: Real, C: Real, B: Real) -> Real:
    return iK(a,b,A,C,B)*(2*pi/(a+b)*F0((a+b)*iP(a,b,A,C,B)))
def iVV(a: Real, b: Real, A: Real, C: Real, B: Real) -> Real:
    x = (a+b)*iP(a,b,A,C,B)
    return iS(a,b,A,C,B)*2*(a+b)*exp(-x)*boys(0,-x)
def iTV(a: Real, b: Real, A: Real, C: Real, B: Real) -> Real:
    p = a+b
    d = iP(a,b,A,C,B)
    return iK(a,b,A,C,B)*(2*pi/p)*((3*a-2*a*a*(b*b*(A-2*C+B)/p**2+3/(2*p)))*F0(p*d)+4*a*a*(d-(a*A+b*C)/p)*boys(1,p*d)+a*a/p*exp(-(p*d)))
def dot(n: Nat, i: Nat, j: Nat) -> Real:
    return sum((ce(i,k)-nu(n,k))*(ce(j,k)-nu(n,k)) for k in range(3))
def gS(n: Nat, i: Nat, j: Nat) -> Real:
    return iS(ex(i),ex(j),dot(n,i,i),dot(n,i,j),dot(n,j,j))
def gT(n: Nat, i: Nat, j: Nat) -> Real:
    return iT(ex(i),ex(j),dot(n,i,i),dot(n,i,j),dot(n,j,j))
def gTT(n: Nat, i: Nat, j: Nat) -> Real:
    return iTT(ex(i),ex(j),dot(n,i,i),dot(n,i,j),dot(n,j,j))
def gV(n: Nat, i: Nat, j: Nat) -> Real:
    return iV(ex(i),ex(j),dot(n,i,i),dot(n,i,j),dot(n,j,j))
def gVV(n: Nat, i: Nat, j: Nat) -> Real:
    return iVV(ex(i),ex(j),dot(n,i,i),dot(n,i,j),dot(n,j,j))
def gTV(n: Nat, i: Nat, j: Nat) -> Real:
    return iTV(ex(i),ex(j),dot(n,i,i),dot(n,i,j),dot(n,j,j))
assert all(sum(ms(g,k,i)*ms(g,k,j) for k in range(3))==9*dl(i,j) for g in range(10) for i in range(3) for j in range(3))
def nU() -> Nat: ...
def MU() -> Nat: ...
def irU(i0: Nat) -> Nat: ...
def giU(i0: Nat, i1: Nat) -> Nat: ...
def B0U(i0: Nat, i1: Nat) -> Real: ...
def npU(i0: Nat) -> Nat: ...
def paU(i0: Nat, i1: Nat) -> Nat: ...
def pbU(i0: Nat, i1: Nat) -> Nat: ...
def mpU() -> Nat: ...
def o2U(i0: Nat) -> Nat: ...
def u2U(i0: Nat) -> Nat: ...
def n2U() -> Nat: ...
def o3U(i0: Nat) -> Nat: ...
def u3U(i0: Nat) -> Nat: ...
def n3U() -> Nat: ...
def o4U(i0: Nat) -> Nat: ...
def u4U(i0: Nat) -> Nat: ...
def n4U() -> Nat: ...
def saU(i0: Nat) -> Nat: ...
def sbU(i0: Nat) -> Nat: ...
def nsU() -> Nat: ...
def zzU(i0: Nat, i1: Nat) -> Nat: ...
def mzU() -> Nat: ...
def lxU(i0: Nat, i1: Nat) -> Nat: ...
def pxU(i0: Nat, i1: Nat) -> Nat: ...
def cdU(i0: Nat) -> Nat: ...
def valU(i0: Nat) -> Real: ...
def lnU(i0: Nat, i1: Nat) -> Nat: ...
def idxU(i0: Nat, i1: Nat, i2: Nat) -> Nat: ...
assert all(irU(a)<4 for a in range(MU()))
assert all(exd(giU(p,xo(g,h)))==exd(giU(p,g)) and all(3*ce(giU(p,xo(g,h)),i)==sum(ms(h,i,j)*ce(giU(p,g),j) for j in range(3)) for i in range(3)) for p in range(nU()) for g in range(4) for h in range(4))
assert all(u2U(o2U(p)+q)==p and u3U(o3U(o2U(p)+q)+r)==o2U(p)+q and u4U(o4U(o3U(o2U(p)+q)+r)+w)==o3U(o2U(p)+q)+r for p in range(nU()) for q in range(p+1) for r in range(p+1) for w in range(r+1))
def ziU(c: Nat, d: Nat) -> Nat:
    return zzU(xo(irU(c),irU(d)),lxU(c,d))
assert all((saU(ziU(c,d))==c and sbU(ziU(c,d))==d) or (saU(ziU(c,d))==d and sbU(ziU(c,d))==c) for c in range(MU()) for d in range(MU()))
assert all(paU(s,t)<pbU(s,t) and pbU(s,t)<MU() and xo(irU(paU(s,t)),irU(pbU(s,t)))==s and pxU(paU(s,t),pbU(s,t))==t for s in range(4) for t in range(npU(s)))
assert all(pxU(a,b)<npU(xo(irU(a),irU(b))) and paU(xo(irU(a),irU(b)),pxU(a,b))==a and pbU(xo(irU(a),irU(b)),pxU(a,b))==b for b in range(MU()) for a in range(b))
def codeU(a: Nat, b: Nat, c: Nat, d: Nat) -> Nat:
    return cdU(key(a,b,c,d)) if xo(xo(irU(a),irU(b)),xo(irU(c),irU(d)))==1 and a!=b and a!=c and a!=d and b!=c and b!=d and c!=d else 0
def tvU(a: Nat, b: Nat, c: Nat, d: Nat) -> Real:
    return real(0) if codeU(a,b,c,d)==0 else sg4(a,b,c,d)*valU(codeU(a,b,c,d))
def blU(c: Nat, d: Nat) -> Nat:
    return xo(xo(irU(c),irU(d)),1)
assert all(all(idxU(c,d,t)<npU(blU(c,d)) for t in range(lnU(c,d))) and all(codeU(paU(blU(c,d),p),pbU(blU(c,d),p),c,d)==0 or sum((1 if idxU(c,d,t)==p else 0) for t in range(lnU(c,d)))==1 for p in range(npU(blU(c,d)))) for d in range(MU()) for c in range(d))
@table(4,nU(),nU())
def SSU(s: Nat, p: Nat, q: Nat) -> Real:
    return sum(ch(s,g)*ch(s,h)*gS(0,giU(p,g),giU(q,h)) for g in range(4) for h in range(4))
@table(MU(),nU())
def SBU(a: Nat, q: Nat) -> Real:
    return sum(B0U(a,p)*SSU(irU(a),p,q) for p in range(nU()))
@table(MU(),nU())
def OU(a: Nat, p: Nat) -> Real:
    return B0U(a,p)-sum((sum(OU(b,q)*SBU(a,q) for q in range(nU()))/sum(OU(b,q)*sum(OU(b,r)*SSU(irU(b),r,q) for r in range(nU())) for q in range(nU()))*OU(b,p) if irU(b)==irU(a) else real(0)) for b in range(a))
@table(MU())
def ONU(b: Nat) -> Real:
    return sum(OU(b,q)*sum(OU(b,r)*SSU(irU(b),r,q) for r in range(nU())) for q in range(nU()))
assert all(0<ONU(a) for a in range(MU()))
@table(MU(),nU())
def BU(a: Nat, p: Nat) -> Real:
    return OU(a,p)/sqrt(ONU(a))
def nL() -> Nat: ...
def ML() -> Nat: ...
def irL(i0: Nat) -> Nat: ...
def giL(i0: Nat, i1: Nat) -> Nat: ...
def B0L(i0: Nat, i1: Nat) -> Real: ...
def npL(i0: Nat) -> Nat: ...
def paL(i0: Nat, i1: Nat) -> Nat: ...
def pbL(i0: Nat, i1: Nat) -> Nat: ...
def mpL() -> Nat: ...
def o2L(i0: Nat) -> Nat: ...
def u2L(i0: Nat) -> Nat: ...
def n2L() -> Nat: ...
def o3L(i0: Nat) -> Nat: ...
def u3L(i0: Nat) -> Nat: ...
def n3L() -> Nat: ...
def o4L(i0: Nat) -> Nat: ...
def u4L(i0: Nat) -> Nat: ...
def n4L() -> Nat: ...
def saL(i0: Nat) -> Nat: ...
def sbL(i0: Nat) -> Nat: ...
def nsL() -> Nat: ...
def zzL(i0: Nat, i1: Nat) -> Nat: ...
def mzL() -> Nat: ...
def lxL(i0: Nat, i1: Nat) -> Nat: ...
def pxL(i0: Nat, i1: Nat) -> Nat: ...
def cdL(i0: Nat) -> Nat: ...
def valL(i0: Nat) -> Real: ...
def lnL(i0: Nat, i1: Nat) -> Nat: ...
def idxL(i0: Nat, i1: Nat, i2: Nat) -> Nat: ...
assert all(irL(a)<4 for a in range(ML()))
assert all(exd(giL(p,xo(g,h)))==exd(giL(p,g)) and all(3*ce(giL(p,xo(g,h)),i)==sum(ms(h,i,j)*ce(giL(p,g),j) for j in range(3)) for i in range(3)) for p in range(nL()) for g in range(4) for h in range(4))
assert all(u2L(o2L(p)+q)==p and u3L(o3L(o2L(p)+q)+r)==o2L(p)+q and u4L(o4L(o3L(o2L(p)+q)+r)+w)==o3L(o2L(p)+q)+r for p in range(nL()) for q in range(p+1) for r in range(p+1) for w in range(r+1))
def ziL(c: Nat, d: Nat) -> Nat:
    return zzL(xo(irL(c),irL(d)),lxL(c,d))
assert all((saL(ziL(c,d))==c and sbL(ziL(c,d))==d) or (saL(ziL(c,d))==d and sbL(ziL(c,d))==c) for c in range(ML()) for d in range(ML()))
assert all(paL(s,t)<pbL(s,t) and pbL(s,t)<ML() and xo(irL(paL(s,t)),irL(pbL(s,t)))==s and pxL(paL(s,t),pbL(s,t))==t for s in range(4) for t in range(npL(s)))
assert all(pxL(a,b)<npL(xo(irL(a),irL(b))) and paL(xo(irL(a),irL(b)),pxL(a,b))==a and pbL(xo(irL(a),irL(b)),pxL(a,b))==b for b in range(ML()) for a in range(b))
def codeL(a: Nat, b: Nat, c: Nat, d: Nat) -> Nat:
    return cdL(key(a,b,c,d)) if xo(xo(irL(a),irL(b)),xo(irL(c),irL(d)))==1 and a!=b and a!=c and a!=d and b!=c and b!=d and c!=d else 0
def tvL(a: Nat, b: Nat, c: Nat, d: Nat) -> Real:
    return real(0) if codeL(a,b,c,d)==0 else sg4(a,b,c,d)*valL(codeL(a,b,c,d))
def blL(c: Nat, d: Nat) -> Nat:
    return xo(xo(irL(c),irL(d)),1)
assert all(all(idxL(c,d,t)<npL(blL(c,d)) for t in range(lnL(c,d))) and all(codeL(paL(blL(c,d),p),pbL(blL(c,d),p),c,d)==0 or sum((1 if idxL(c,d,t)==p else 0) for t in range(lnL(c,d)))==1 for p in range(npL(blL(c,d)))) for d in range(ML()) for c in range(d))
@table(4,nL(),nL())
def SSL(s: Nat, p: Nat, q: Nat) -> Real:
    return sum(ch(s,g)*ch(s,h)*gS(0,giL(p,g),giL(q,h)) for g in range(4) for h in range(4))
@table(ML(),nL())
def SBL(a: Nat, q: Nat) -> Real:
    return sum(B0L(a,p)*SSL(irL(a),p,q) for p in range(nL()))
@table(ML(),nL())
def OL(a: Nat, p: Nat) -> Real:
    return B0L(a,p)-sum((sum(OL(b,q)*SBL(a,q) for q in range(nL()))/sum(OL(b,q)*sum(OL(b,r)*SSL(irL(b),r,q) for r in range(nL())) for q in range(nL()))*OL(b,p) if irL(b)==irL(a) else real(0)) for b in range(a))
@table(ML())
def ONL(b: Nat) -> Real:
    return sum(OL(b,q)*sum(OL(b,r)*SSL(irL(b),r,q) for r in range(nL())) for q in range(nL()))
assert all(0<ONL(a) for a in range(ML()))
@table(ML(),nL())
def BL(a: Nat, p: Nat) -> Real:
    return OL(a,p)/sqrt(ONL(a))
@table(nU(),4,nU(),4)
def hP(p: Nat, g: Nat, q: Nat, h: Nat) -> Real:
    return gT(0,giU(p,g),giU(q,h))-sum(gV(n,giU(p,g),giU(q,h)) for n in range(6))
@table(nU(),4,MU())
def hQ(p: Nat, g: Nat, b: Nat) -> Real:
    return sum(BU(b,q)*sum(ch(irU(b),h)*hP(p,g,q,h) for h in range(4)) for q in range(nU()))
@table(MU(),MU())
def hU(a: Nat, b: Nat) -> Real:
    return sum(BU(a,p)*sum(ch(irU(a),g)*hQ(p,g,b) for g in range(4)) for p in range(nU()))
def lfH(a: Nat, b: Nat, e: Nat, f: Nat) -> Real:
    return hU(a,e)*dl(b,f)+dl(a,e)*hU(b,f)-hU(a,f)*dl(b,e)-dl(a,f)*hU(b,e)
def lfC(a: Nat, b: Nat, e: Nat, f: Nat) -> Real:
    return CC(a,e)*dl(b,f)+dl(a,e)*CC(b,f)-CC(a,f)*dl(b,e)-dl(a,f)*CC(b,e)
def lfD(a: Nat, b: Nat, e: Nat, f: Nat) -> Real:
    return dl(a,e)*dl(b,f)+dl(a,e)*dl(b,f)-dl(a,f)*dl(b,e)-dl(a,f)*dl(b,e)
def upper(unused: Nat) -> Real:
    @table(nU(),nU(),4,4)
    def PSU(p: Nat, q: Nat, g: Nat, h: Nat) -> Real:
        return 1/(ex(giU(p,g))+ex(giU(q,h)))
    @table(nU(),nU(),4,4)
    def PWU(p: Nat, q: Nat, g: Nat, h: Nat) -> Real:
        return gS(0,giU(p,g),giU(q,h))
    @table(nU(),nU(),4,4,3)
    def PCU(p: Nat, q: Nat, g: Nat, h: Nat, k: Nat) -> Real:
        return (ex(giU(p,g))*ce(giU(p,g),k)+ex(giU(q,h))*ce(giU(q,h),k))*PSU(p,q,g,h)
    def rawU(p: Nat, q: Nat, r: Nat, w: Nat, g: Nat, h: Nat, k: Nat) -> Real:
        return PWU(p,q,0,g)*PWU(r,w,h,k)*kC(PSU(p,q,0,g)+PSU(r,w,h,k),sum((PCU(p,q,0,g,x)-PCU(r,w,h,k,x))**2 for x in range(3)))
    @table(n4U(),4,4,4)
    def R0U(z: Nat, g: Nat, h: Nat, k: Nat) -> Real:
        y = u4U(z)
        x = u3U(y)
        p = u2U(x)
        return rawU(p,x-o2U(p),y-o3U(x),z-o4U(y),g,h,k)
    @table(n4U())
    def WTU(z: Nat) -> Real:
        y = u4U(z)
        x = u3U(y)
        p = u2U(x)
        return hf(p,x-o2U(p))*hf(p,y-o3U(x))*hf(y-o3U(x),z-o4U(y))
    @table(n4U(),4,4,4)
    def R1U(z: Nat, g: Nat, u: Nat, v: Nat) -> Real:
        return WTU(z)*sum(ch(u,h)*sum(ch(v,k)*R0U(z,g,h,k) for k in range(4)) for h in range(4))
    @table(n3U(),4,4,MU())
    def T1U(y: Nat, g: Nat, u: Nat, d: Nat) -> Real:
        z = o4U(y)
        v = irU(d)
        return sum(BU(d,w)*R1U(z+w,g,u,v) for w in range(y-o3U(u3U(y))+1))
    @table(n2U(),4,nsU())
    def T2U(x: Nat, g: Nat, z: Nat) -> Real:
        c = saU(z)
        d = sbU(z)
        y = o3U(x)
        u = irU(c)
        v = irU(d)
        return sum(BU(c,r)*T1U(y+r,g,u,d)+BU(d,r)*T1U(y+r,g,v,c) for r in range(u2U(x)+1))
    @table(nsU(),4,n2U())
    def T3U(z: Nat, t: Nat, x: Nat) -> Real:
        return sum(ch(t,g)*T2U(x,g,z) for g in range(4))
    @table(nsU(),MU(),nU())
    def T4U(z: Nat, b: Nat, p: Nat) -> Real:
        t = irU(b)
        x = o2U(p)
        return sum(BU(b,q)*T3U(z,t,x+q) for q in range(p+1))
    @table(mzU(),MU(),MU())
    def T5U(t: Nat, b: Nat, a: Nat) -> Real:
        z = zzU(xo(irU(a),irU(b)),t)
        return 4*sum(BU(a,p)*T4U(z,b,p) for p in range(nU()))
    def eriU(a: Nat, b: Nat, c: Nat, d: Nat) -> Real:
        return T5U(lxU(c,d),b,a)+T5U(lxU(c,d),a,b)+T5U(lxU(a,b),d,c)+T5U(lxU(a,b),c,d)
    @table(4,mpU(),mpU())
    def RRU(s: Nat, p: Nat, q: Nat) -> Real:
        return eriU(paU(s,p),paU(s,q),pbU(s,p),pbU(s,q))-eriU(paU(s,p),pbU(s,q),pbU(s,p),paU(s,q))
    def KU(s: Nat, p: Nat, q: Nat) -> Real:
        return lfH(paU(s,p),pbU(s,p),paU(s,q),pbU(s,q))/3+RRU(s,p,q)
    @table(MU(),MU(),mpU())
    def TVU(c: Nat, d: Nat, t: Nat) -> Real:
        return tvU(paU(blU(c,d),t),pbU(blU(c,d),t),c,d)
    @table(MU(),MU(),mpU())
    def YU(c: Nat, d: Nat, p: Nat) -> Real:
        s = blU(c,d)
        return sum(KU(s,p,idxU(c,d,t))*TVU(c,d,idxU(c,d,t)) for t in range(lnU(c,d)))
    def Y4U(a: Nat, b: Nat, c: Nat, d: Nat) -> Real:
        return YU(c,d,pxU(a,b)) if c<d and a<b and xo(irU(a),irU(b))==blU(c,d) else real(0)
    return 24*sum(Y4U(a,b,c,d)*tvU(a,b,c,d) for a in range(MU()) for b in range(MU()) for c in range(MU()) for d in range(MU()))
normU = sum(tvU(a,b,c,d)**2 for a in range(MU()) for b in range(MU()) for c in range(MU()) for d in range(MU()))
assert 0<normU
EN = sum(1/sqrt(sum((nu(i,k)-nu(j,k))**2 for k in range(3))) for j in range(6) for i in range(j))
assert show(upper(0)/normU+EN)<-1.3395938
@table(nB(),nG())
def oA(i: Nat, j: Nat) -> Real:
    return gT(0,i,j)-6*gV(0,i,j)+gS(0,i,j)/2
@table(nB(),nB())
def oH(i: Nat, j: Nat) -> Real:
    t = gT(0,i,j)-6*gV(0,i,j)
    s = gS(0,i,j)
    return t+s/2+(gTT(0,i,j)-6*gTV(0,i,j)-6*gTV(0,j,i)+36*gVV(0,i,j)+t+s/4)/0.21
@table(nG(),nB())
def oHu(b: Nat, i: Nat) -> Real:
    return sum(uc(b,j)*oH(i,j) for j in range(nB()))
@table(nG(),nG())
def oAu(a: Nat, b: Nat) -> Real:
    return sum(uc(a,i)*oA(i,b) for i in range(nB()))
@table(nG(),nG())
def oQ(a: Nat, b: Nat) -> Real:
    return sum(uc(a,i)*oHu(b,i) for i in range(nB()))+(gS(0,a,b)-oAu(a,b)-oAu(b,a))/0.21
@table(nG(),nG())
def oQX(b: Nat, i: Nat) -> Real:
    return sum(xc(b,j)*oQ(i,j) for j in range(nG()))
@table(55,nG())
def oZ(k: Nat, b: Nat) -> Real:
    return zc(k,b)-sum(zc(k,i)*oQX(b,i) for i in range(nG()))
@table(55,nG())
def oQZ(k: Nat, i: Nat) -> Real:
    return sum(zc(k,j)*oQ(i,j) for j in range(nG()))
assert psd(55,lambda k,l: -sum(zc(k,i)*oQZ(l,i) for i in range(nG()))-dl(k,l))
@table(nG(),nG())
def oC(a: Nat, b: Nat) -> Real:
    return 2*xc(a,b)-sum(xc(a,i)*oQX(b,i) for i in range(nG()))-sum(oZ(k,a)*oZ(k,b) for k in range(55))
@table(ML(),nG())
def oB(a: Nat, i: Nat) -> Real:
    return sum(BL(a,p)*sum(ch(irL(a),g)*dl(giL(p,g),i) for g in range(4)) for p in range(nL()))
@table(ML(),nG())
def oCB(a: Nat, j: Nat) -> Real:
    return sum(CC(a,b)*oB(b,j) for b in range(ML()))
assert all(giL(p,g)<nG() for p in range(nL()) for g in range(4))
assert all(3*nud(n,i)==sum(ms(n+4,i,j)*nud(0,j) for j in range(3)) for n in range(6) for i in range(3))
assert all(pm(n,a)<nG() and pmi(n,a)<nG() and pmi(n,pm(n,a))==a and pm(n,pmi(n,a))==a and exd(pm(n,a))==exd(a) and all(3*ce(pm(n,a),i)==sum(ms(n+4,i,j)*ce(a,j) for j in range(3)) for i in range(3)) for n in range(6) for a in range(nG()))
assert psd(nG(),lambda i,j: sum(oC(pmi(n,i),pmi(n,j)) for n in range(6))/6-sum(oB(a,i)*oCB(a,j) for a in range(ML())))
assert nud(0,0)==-635 and nud(0,1)==263 and nud(0,2)==-1533 and nud(1,0)==-1533 and nud(1,1)==-635 and nud(1,2)==263 and nud(2,0)==263 and nud(2,1)==-1533 and nud(2,2)==-635 and nud(3,0)==635 and nud(3,1)==1533 and nud(3,2)==-263 and nud(4,0)==-263 and nud(4,1)==635 and nud(4,2)==1533 and nud(5,0)==1533 and nud(5,1)==-263 and nud(5,2)==635
assert ms(3,0,0)==-3 and ms(3,0,1)==0 and ms(3,0,2)==0 and ms(3,1,0)==0 and ms(3,1,1)==0 and ms(3,1,2)==-3 and ms(3,2,0)==0 and ms(3,2,1)==-3 and ms(3,2,2)==0
kap = (7.327-4*0.71)/6
def AE(a: Nat, b: Nat) -> Real:
    return AA(a,b) if a<nA() and b<nA() else real(0)
def lfA(a: Nat, b: Nat, e: Nat, f: Nat) -> Real:
    return AE(a,e)*dl(b,f)+dl(a,e)*AE(b,f)-AE(a,f)*dl(b,e)-dl(a,f)*AE(b,e)
def WE(a: Nat, b: Nat, e: Nat, f: Nat) -> Real:
    return WW(a,b,e,f) if a<nA() and b<nA() and e<nA() and f<nA() else real(0)
assert nA()<=ML() and 0<=gam() and gam()<=kap
assert all(CC(a,b)==CC(b,a) and (irL(a)==irL(b) or (CC(a,b)==0 and AE(a,b)==0)) for a in range(ML()) for b in range(ML()))
assert all(WW(b,a,e,f)==-WW(a,b,e,f) and WW(a,b,f,e)==-WW(a,b,e,f) and (xo(irL(a),irL(b))==xo(irL(e),irL(f)) or WW(a,b,e,f)==0) for a in range(nA()) for b in range(nA()) for e in range(nA()) for f in range(nA()))
def Wk(x: Real, y: Real, a: Nat, b: Nat, e: Nat, f: Nat) -> Real:
    return WE(a,b,e,f)+x*lfA(a,b,e,f)+y*gam()/2*lfD(a,b,e,f)
assert psd(ML(),lambda a,b: CC(a,b)/3-AE(a,b)+(kap-gam())*dl(a,b))
assert psd(nA(),lambda a,b: AE(a,b)+2*gam()*dl(a,b))
def W2(a: Nat, b: Nat, e: Nat, f: Nat) -> Real:
    return Wk(3,6,a,b,e,f)+dl(a,e)*dl(b,f)+dl(b,e)*dl(a,f)
assert psd(nA()*nA(),lambda i,j: W2(i//nA(),i%nA(),j//nA(),j%nA()))
@table(nD3(),nA())
def has3(i: Nat, c: Nat) -> Nat:
    return sum((1 if ix3(a,b,c)==i else 0) for a in range(nA()) for b in range(nA()))
@table(nD4(),nA()*nA())
def has4(i: Nat, z: Nat) -> Nat:
    return sum((1 if ix4(a,b,z//nA(),z%nA())==i else 0) for a in range(nA()) for b in range(nA()))
assert all(ix3(a,b,c)==ix3(b,a,c) and ix3(a,b,c)==ix3(a,c,b) for a in range(nA()) for b in range(nA()) for c in range(nA()))
assert all(ix3(a,b,c)<nD3() and ls3(ix3(a,b,c),0)==a and ls3(ix3(a,b,c),1)==b and ls3(ix3(a,b,c),2)==c for c in range(nA()) for b in range(c) for a in range(b))
assert all(ix4(a,b,c,d)==ix4(b,a,c,d) and ix4(a,b,c,d)==ix4(a,c,b,d) and ix4(a,b,c,d)==ix4(a,b,d,c) for a in range(nA()) for b in range(nA()) for c in range(nA()) for d in range(nA()))
assert all(xo(xo(irL(a),irL(b)),xo(irL(c),irL(d)))%3==0 and ix4(a,b,c,d)==nD4() or (ix4(a,b,c,d)<nD4() and ls4(ix4(a,b,c,d),0)==a and ls4(ix4(a,b,c,d),1)==b and ls4(ix4(a,b,c,d),2)==c and ls4(ix4(a,b,c,d),3)==d) for d in range(nA()) for c in range(d) for b in range(c) for a in range(b))
assert psd(nD3(),lambda i,j: sum((real(0) if has3(i,z)==0 or has3(j,z)==0 else sum((sum((Wk(3/2,2,a,b,e,f)*sg3(a,b,z)*sg3(e,f,z) if ix3(e,f,z)==j else real(0)) for e in range(nA()) for f in range(nA())) if ix3(a,b,z)==i else real(0)) for a in range(nA()) for b in range(nA()))) for z in range(nA())))
assert psd(nD4(),lambda i,j: 4*ell(i)*ell(j)+sum((real(0) if has4(i,z)==0 or has4(j,z)==0 else sum((sum((Wk(1,1,a,b,e,f)*sg4(a,b,z//nA(),z%nA())*sg4(e,f,z//nA(),z%nA()) if ix4(e,f,z//nA(),z%nA())==j else real(0)) for e in range(nA()) for f in range(nA())) if ix4(a,b,z//nA(),z%nA())==i else real(0)) for a in range(nA()) for b in range(nA()))) for z in range(nA()*nA())))
@table(4,mpL(),mpL())
def KL(s: Nat, p: Nat, q: Nat) -> Real:
    return lfC(paL(s,p),pbL(s,p),paL(s,q),pbL(s,q))/3+kap/2*lfD(paL(s,p),pbL(s,p),paL(s,q),pbL(s,q))+sum(FF(s,p,k)*FF(s,q,k) for k in range(nF()))
assert all(psd(npL(s),lambda p,q: KL(s,p,q)-Wk(1,1,paL(s,p),pbL(s,p),paL(s,q),pbL(s,q))) for s in range(4))
def lower(unused: Nat) -> Real:
    @table(ML(),ML(),mpL())
    def TVL(c: Nat, d: Nat, t: Nat) -> Real:
        return tvL(paL(blL(c,d),t),pbL(blL(c,d),t),c,d)
    @table(ML(),ML(),mpL())
    def YL(c: Nat, d: Nat, p: Nat) -> Real:
        s = blL(c,d)
        return sum(KL(s,p,idxL(c,d,t))*TVL(c,d,idxL(c,d,t)) for t in range(lnL(c,d)))
    def Y4L(a: Nat, b: Nat, c: Nat, d: Nat) -> Real:
        return YL(c,d,pxL(a,b)) if c<d and a<b and xo(irL(a),irL(b))==blL(c,d) else real(0)
    def H2(a: Nat, b: Nat, c: Nat, d: Nat) -> Real:
        return Y4L(a,b,c,d)-Y4L(b,a,c,d)
    def H3(a: Nat, b: Nat, c: Nat, d: Nat) -> Real:
        return H2(a,b,c,d)-H2(a,c,b,d)+H2(b,c,a,d)
    def H4(a: Nat, b: Nat, c: Nat, d: Nat) -> Real:
        return H3(a,b,c,d)-H3(a,b,d,c)+H3(a,c,d,b)-H3(b,c,d,a)
    en = 24*sum(Y4L(a,b,c,d)*tvL(a,b,c,d) for a in range(ML()) for b in range(ML()) for c in range(ML()) for d in range(ML()))
    rs = sum((H4(a,b,c,d)**2 if xo(xo(irL(a),irL(b)),xo(irL(c),irL(d)))==1 else real(0)) for a in range(ML()) for b in range(ML()) for c in range(ML()) for d in range(ML()))
    return rs/en if en<0 else -real(100)
assert -1.34486683<=show(lower(0)-7.327+EN) and EN<7
@table(nL(),nL(),4,4)
def PSL(p: Nat, q: Nat, g: Nat, h: Nat) -> Real:
    return 1/(ex(giL(p,g))+ex(giL(q,h)))
@table(nL(),nL(),4,4)
def PWL(p: Nat, q: Nat, g: Nat, h: Nat) -> Real:
    return gS(0,giL(p,g),giL(q,h))
@table(nL(),nL(),4,4,3)
def PCL(p: Nat, q: Nat, g: Nat, h: Nat, k: Nat) -> Real:
    return (ex(giL(p,g))*ce(giL(p,g),k)+ex(giL(q,h))*ce(giL(q,h),k))*PSL(p,q,g,h)
def rawL(p: Nat, q: Nat, r: Nat, w: Nat, g: Nat, h: Nat, k: Nat) -> Real:
    return PWL(p,q,0,g)*PWL(r,w,h,k)*kR(PSL(p,q,0,g)+PSL(r,w,h,k),sum((PCL(p,q,0,g,x)-PCL(r,w,h,k,x))**2 for x in range(3)))
@table(n4L(),4,4,4)
def R0L(z: Nat, g: Nat, h: Nat, k: Nat) -> Real:
    y = u4L(z)
    x = u3L(y)
    p = u2L(x)
    return rawL(p,x-o2L(p),y-o3L(x),z-o4L(y),g,h,k)
@table(n4L())
def WTL(z: Nat) -> Real:
    y = u4L(z)
    x = u3L(y)
    p = u2L(x)
    return hf(p,x-o2L(p))*hf(p,y-o3L(x))*hf(y-o3L(x),z-o4L(y))
@table(n4L(),4,4,4)
def R1L(z: Nat, g: Nat, u: Nat, v: Nat) -> Real:
    return WTL(z)*sum(ch(u,h)*sum(ch(v,k)*R0L(z,g,h,k) for k in range(4)) for h in range(4))
@table(n3L(),4,4,ML())
def T1L(y: Nat, g: Nat, u: Nat, d: Nat) -> Real:
    z = o4L(y)
    v = irL(d)
    return sum(BL(d,w)*R1L(z+w,g,u,v) for w in range(y-o3L(u3L(y))+1))
@table(n2L(),4,nsL())
def T2L(x: Nat, g: Nat, z: Nat) -> Real:
    c = saL(z)
    d = sbL(z)
    y = o3L(x)
    u = irL(c)
    v = irL(d)
    return sum(BL(c,r)*T1L(y+r,g,u,d)+BL(d,r)*T1L(y+r,g,v,c) for r in range(u2L(x)+1))
@table(nsL(),4,n2L())
def T3L(z: Nat, t: Nat, x: Nat) -> Real:
    return sum(ch(t,g)*T2L(x,g,z) for g in range(4))
@table(nsL(),ML(),nL())
def T4L(z: Nat, b: Nat, p: Nat) -> Real:
    t = irL(b)
    x = o2L(p)
    return sum(BL(b,q)*T3L(z,t,x+q) for q in range(p+1))
@table(mzL(),ML(),ML())
def T5L(t: Nat, b: Nat, a: Nat) -> Real:
    z = zzL(xo(irL(a),irL(b)),t)
    return 4*sum(BL(a,p)*T4L(z,b,p) for p in range(nL()))
def eriL(a: Nat, b: Nat, c: Nat, d: Nat) -> Real:
    return T5L(lxL(c,d),b,a)+T5L(lxL(c,d),a,b)+T5L(lxL(a,b),d,c)+T5L(lxL(a,b),c,d)
@table(4,mpL(),mpL())
def RRL(s: Nat, p: Nat, q: Nat) -> Real:
    return eriL(paL(s,p),paL(s,q),pbL(s,p),pbL(s,q))-eriL(paL(s,p),pbL(s,q),pbL(s,p),paL(s,q))
@table(4,nF(),mpL())
def FT(s: Nat, k: Nat, q: Nat) -> Real:
    return FF(s,q,k)
@table(4,nF(),mpL())
def RF(s: Nat, k: Nat, p: Nat) -> Real:
    return sum(FT(s,k,q)*RRL(s,p,q) for q in range(npL(s)))
assert all(psd(nF(),lambda k,l: dl(k,l)-sum(FT(s,k,p)*RF(s,l,p) for p in range(npL(s)))) for s in range(4))
```

The certificate's arrays, by value or by size: exd: 1426; ce: 1426 × 3; ms: 10 × 3 × 3; nud: 6 × 3; nB = 1250; nG = 453; pm: 6 × 453; pmi: 6 × 453; uc: 453 × 1250; xc: 453 × 453; zc: 55 × 453; CC: 110 × 110; FF: 4 × 1548 × 240; nF = 240; AA: 20 × 20; WW: 20 × 20 × 20 × 20; gam = 0.01159822814393369; nA = 20; ix4: 20 × 20 × 20 × 20; ls4: 2400 × 4; nD4 = 2400; ix3: 20 × 20 × 20; ls3: 1140 × 3; nD3 = 1140; ell: 2400; nU = 44; MU = 72; irU: 72; giU: 44 × 4; B0U: 72 × 44; npU = [632, 632, 664, 628]; paU: 4 × 664; pbU: 4 × 664; mpU = 664; o2U: 44; u2U: 990; n2U = 990; o3U: 990; u3U: 29370; n3U = 29370; o4U: 29370; u4U: 504735; n4U = 504735; saU: 2628; sbU: 2628; nsU = 2628; zzU: 4 × 704; mzU = 704; lxU: 72 × 72; pxU: 72 × 72; cdU: 1028790; valU: 30001; lnU: 72 × 72; idxU: 72 × 72 × 614; nL = 59; ML = 110; irL: 110; giL: 59 × 4; B0L: 110 × 59; npL = [1543, 1476, 1548, 1428]; paL: 4 × 1548; pbL: 4 × 1548; mpL = 1548; o2L: 59; u2L: 1770; n2L = 1770; o3L: 1770; u3L: 70210; n3L = 70210; o4L: 70210; u4L: 1601555; n4L = 1601555; saL: 6105; sbL: 6105; nsL = 6105; zzL: 4 × 1653; mzL = 1653; lxL: 110 × 110; pxL: 110 × 110; cdL: 5773185; ….

The calls to `show` printed:

```text
[-1.339790491179361313170651 +/- 3.62e-16]
[-1.344611833385386411147933 +/- 2.49e-25]
```

## Proof

Comments that start with `-->` or `/->` are Lean's own output: what is new in the first goal and its hypotheses before the next tactic, apart from very long entries. In them, … is a subterm that hasn't changed since that goal or hypothesis was last shown.

```lean
noncomputable section namespace Z open MeasureTheory Numerics Finset Filter Topology open Real hiding sqrt open scoped RealInnerProductSpace set_option maxHeartbeats 1000000 set_option maxRecDepth 10000
notation "Fn" => Space → ℝ
def G (a:ℝ) (A x:Space) : ℝ := exp (-a*‖x-A‖^2)
@[fun_prop] lemma G_smooth (a A) : ContDiff ℝ (⊤:ℕ∞) (G a A) :=
  (contDiff_const.mul ((contDiff_id.sub contDiff_const).norm_sq ℝ)).exp
@[fun_prop] lemma G_cont (a A) : Continuous (G a A) := (G_smooth a A).continuous
lemma ae0 : ∀ᵐ x:Space, x≠0 := by simp [ae_iff]
def Dec (f:Fn) := AEStronglyMeasurable f volume ∧ ∀ n:ℕ, ∃ C, ∀ x, x≠0 → ‖x‖^n*|f x| ≤ C
section
variable {f g:Fn}
lemma Dec.cg (h:Dec f) (e:∀ x, x≠0 → f x=g x) : Dec g :=
  ⟨h.1.congr (ae0.mono e), fun n => (h.2 n).imp fun C H x hx => e x hx ▸ H x hx⟩
lemma Dec.zero : Dec fun _ => 0 := ⟨by fun_prop, fun n => ⟨0,by simp⟩⟩
lemma Dec.add (h:Dec f) (k:Dec g) : Dec fun x => f x+g x := …  -- left out, as it's much like another proof
lemma Dec.le (h:Dec f) (m:AEStronglyMeasurable g volume) (c:ℝ) (k:ℕ) (e:∀ x, x≠0 → |g x| ≤ c*(‖x‖^k*|f x|)) : Dec g := by
  refine ⟨m,fun n => ?_⟩
  --> n : ℕ  ⊢ ∃ C, ∀ (x : Space), x ≠ 0 → ‖x‖ ^ n * |g x| ≤ C
  obtain ⟨C,h⟩ := h.2 (n+k)
  --> C : ℝ;  h : ∀ (x : Space), x ≠ 0 → ‖x‖ ^ (n + k) * |f x| ≤ C
  refine ⟨|c| *C,fun x hx => ?_⟩
  --> x : Space;  hx : x ≠ 0  ⊢ ‖x‖ ^ n * |g x| ≤ |c| * C
  grw [e x hx,← h x hx,← le_abs_self c]; apply le_of_eq; /-> ⊢ ‖x‖ ^ n * (c * (‖x‖ ^ k * |f x|)) = c * (‖x‖ ^ (n + k) * |f x|) -/ ring
lemma Dec.cm (h:Dec f) (c:ℝ) : Dec fun x => c*f x := h.le (h.1.const_mul c) |c| 0 (by simp)
lemma Dec.sub (h:Dec f) (k:Dec g) : Dec fun x => f x-g x := (h.add (k.cm (-1))).cg (by intros;/-> x✝ : Space;  a✝ : x✝ ≠ 0  ⊢ f x✝ + -1 * g x✝ = f x✝ - g x✝ -/ ring)
lemma Dec.r (h:Dec f) : Dec fun x => ‖x‖*f x := h.le (continuous_norm.aestronglyMeasurable.mul h.1) 1 1 (by simp)
lemma Dec.mul (h:Dec f) (k:Dec g) : Dec fun x => f x*g x := by
  obtain ⟨C,H⟩ := h.2 0
  --> C : ℝ;  H : ∀ (x : Space), x ≠ 0 → ‖x‖ ^ 0 * |f x| ≤ C
  refine k.le (h.1.mul k.1) C 0 fun x hx => ?_
  --> x : Space;  hx : x ≠ 0  ⊢ |f x * g x| ≤ C * (‖x‖ ^ 0 * |g x|)
  simp at H ⊢; /-> H : ∀ (x : Space), ¬x = 0 → |f x| ≤ C  ⊢ |f x| * |g x| ≤ C * |g x| -/ grw [H x hx]
lemma Dec.sum {ι} (s:Finset ι) {f:ι→Fn} (h:∀ i, Dec (f i)) : Dec fun x => ∑ i∈s, f i x := …  -- left out, as it's much like another proof
lemma Dec.i0 (h:Dec f) : Integrable f := by
  have s {f:Fn} (h:Dec f) : Dec fun x => (1+‖x‖)*f x := (h.add h.r).cg (by intros;/-> h✝ : Dec f✝;  x✝ : Space;  a✝ : x✝ ≠ 0  ⊢ f x✝ + ‖x✝‖ * f x✝ = (1 + ‖x✝‖) * f x✝ -/ ring)
  obtain ⟨C,H⟩ := (s (s (s (s h)))).2 0
  --> C : ℝ
  --> H : ∀ (x : Space), x ≠ 0 → ‖x‖ ^ 0 * |(fun x => (1 + ‖x‖) * ((1 + ‖x‖) * ((1 + ‖x‖) * ((1 + ‖x‖) * f x)))) x| ≤ C
  refine ((integrable_one_add_norm (E:=Space) (r:=4) (by norm_num)).const_mul C).mono' h.1 (ae0.mono fun x hx => ?_)
  --> x : Space;  hx : x ≠ 0  ⊢ ‖f x‖ ≤ C * (1 + ‖x‖) ^ (-4)
  have p : 0<1+‖x‖ := by positivity
  have := H x hx
  --> this : ‖x‖ ^ 0 * |(fun x => (1 + ‖x‖) * ((1 + ‖x‖) * ((1 + ‖x‖) * ((1 + ‖x‖) * f x)))) x| ≤ C
  simp only [abs_mul,abs_of_pos p] at this
  --> this : ‖x‖ ^ 0 * ((1 + ‖x‖) * ((1 + ‖x‖) * ((1 + ‖x‖) * ((1 + ‖x‖) * |f x|)))) ≤ C
  rw [rpow_neg p.le,le_mul_inv_iff₀ (by positivity)]; simp; /-> ⊢ |f x| * (1 + ‖x‖) ^ 4 ≤ C -/ linarith
lemma Dec.i2 (h:Dec f) : Integrable fun x => f x/‖x‖^2 := by
  obtain ⟨C,H⟩ := h.2 0
  --> C : ℝ;  H : ∀ (x : Space), x ≠ 0 → ‖x‖ ^ 0 * |f x| ≤ C
  have m : AEStronglyMeasurable (fun x => f x/‖x‖^2) volume := (h.1.aemeasurable.div (by fun_prop)).aestronglyMeasurable
  rw [← integrableOn_univ,← Set.union_compl_self (Metric.ball 0 1)]
  --> ⊢ IntegrableOn (fun x => f x / ‖x‖ ^ 2) (Metric.ball 0 1 ∪ (Metric.ball 0 1)ᶜ) volume
  apply IntegrableOn.union
  --> ⊢ IntegrableOn (fun x => f x / ‖x‖ ^ 2) (Metric.ball 0 1) volume
  · refine integrableOn_ball_of_norm_le_rpow (C:=C) (α:=2) (by simp) (by norm_num) (ae_restrict_of_ae (ae0.mono fun x hx => ?_)) m
    --> x : Space;  hx : x ≠ 0  ⊢ ‖f x / ‖x‖ ^ 2‖ ≤ C * ‖x‖ ^ (-2)
    simp at H
    --> H : ∀ (x : Space), ¬x = 0 → |f x| ≤ C
    rw [rpow_neg (norm_nonneg _)]; simp; grw [H x hx]; /-> ⊢ C / ‖x‖ ^ 2 ≤ C * (‖x‖ ^ 2)⁻¹ -/ rfl
  --> ⊢ IntegrableOn (fun x => f x / ‖x‖ ^ 2) (Metric.ball 0 1)ᶜ volume
  · refine h.i0.norm.integrableOn.mono' m.restrict (ae_restrict_of_forall_mem measurableSet_ball.compl fun x hx => ?_)
    --> x : Space;  hx : x ∈ (Metric.ball 0 1)ᶜ  ⊢ ‖f x / ‖x‖ ^ 2‖ ≤ ‖f x‖
    simp at hx ⊢; /-> hx : 1 ≤ ‖x‖  ⊢ |f x| / ‖x‖ ^ 2 ≤ |f x| -/ exact div_le_self (abs_nonneg _) (by nlinarith)
lemma Dec.i1 (h:Dec f) : Integrable fun x => f x/‖x‖ :=
  h.r.i2.congr (ae0.mono fun x hx => by have := norm_ne_zero_iff.2 hx; dsimp only; /-> this : ‖x‖ ≠ 0  ⊢ ‖x‖ * f x / ‖x‖ ^ 2 = f x / ‖x‖ -/ field_simp)
lemma Dec.cc (h:Continuous f) (k:HasCompactSupport f) : Dec f := by
  refine ⟨by fun_prop,fun n => ?_⟩
  --> n : ℕ  ⊢ ∃ C, ∀ (x : Space), x ≠ 0 → ‖x‖ ^ n * |f x| ≤ C
  obtain ⟨C,H⟩ := (k.mul_left (f:=fun x => ‖x‖^n)).exists_bound_of_continuous (by fun_prop)
  --> C : ℝ;  H : ∀ (x : Space), ‖((fun x => ‖x‖ ^ n) * f) x‖ ≤ C
  exact ⟨C,fun x _ => by simpa using H x⟩
end
lemma Dec.ex {c:ℝ} (h:0<c) : Dec fun x => exp (-(c*‖x‖)) := by
  refine ⟨by fun_prop,fun n => ⟨n.factorial/c^n,fun x _ => ?_⟩⟩
  --> n : ℕ;  x : Space;  x✝ : x ≠ 0  ⊢ ‖x‖ ^ n * |(fun x => rexp (-(c * ‖x‖))) x| ≤ ↑n.factorial / c ^ n
  have := pow_div_factorial_le_exp (c*‖x‖) (by positivity) n
  --> this : (c * ‖x‖) ^ n / ↑n.factorial ≤ rexp (c * ‖x‖)
  rw [abs_exp,exp_neg,← div_eq_mul_inv,div_le_div_iff₀ (by positivity) (by positivity)]
  --> ⊢ ‖x‖ ^ n * c ^ n ≤ ↑n.factorial * rexp (c * ‖x‖)
  rw [div_le_iff₀ (by positivity),mul_pow] at this; /-> this : c ^ n * ‖x‖ ^ n ≤ rexp (c * ‖x‖) * ↑n.factorial -/ linarith
lemma decG {a:ℝ} (h:0<a) (A) : Dec (G a A) := by
  refine (Dec.ex h).le (by fun_prop) (exp (a*(‖A‖+1))) 0 fun x _ => ?_
  --> x : Space;  x✝ : x ≠ 0  ⊢ |G a A x| ≤ rexp (a * (‖A‖ + 1)) * (‖x‖ ^ 0 * |rexp (-(a * ‖x‖))|)
  simp only [G,abs_exp,pow_zero,one_mul,← exp_add,exp_le_exp]
  --> ⊢ -a * ‖x - A‖ ^ 2 ≤ a * (‖A‖ + 1) + -(a * ‖x‖)
  have : ‖x‖ ≤ ‖x-A‖^2+‖A‖+1 := by nlinarith [norm_sub_norm_le x A,sq_nonneg (‖x-A‖-1),norm_nonneg (x-A)]
  nlinarith
lemma n3 (x:Space) : ‖x‖^2=x 0^2+x 1^2+x 2^2 := by simp [EuclideanSpace.norm_sq_eq,Fin.sum_univ_three]
lemma i3 (x y:Space) : ⟪x,y⟫=x 0*y 0+x 1*y 1+x 2*y 2 := by simp [PiLp.inner_apply,Fin.sum_univ_three,mul_comm]
macro "co" : tactic => `(tactic| simp only [n3,i3,PiLp.add_apply,PiLp.sub_apply,PiLp.smul_apply,PiLp.zero_apply,smul_eq_mul])
macro "fs" : tactic => `(tactic| first | ring1 | (field_simp <;> ring1))
def mu (p:ℝ) (n:ℕ) := ∫ t:ℝ, t^n*exp (-p*t^2)
def Qd (a:ℝ) (b:Space) (c:ℝ) (x:Space) := a+⟪b,x⟫+c*‖x‖^2
def X (a:Fin 3→ℕ) (x:Space) := ∏ i, x i^a i
@[fun_prop] lemma X_cont (a) : Continuous (X a) := by unfold X; fun_prop
lemma X_le (a x) : |X a x| ≤ ‖x‖^(∑ i,a i) := by
  rw [X,abs_prod,← prod_pow_eq_pow_sum]; gcongr with i; rw [abs_pow]; gcongr; /-> i : Fin 3;  a✝ : i ∈ univ  ⊢ |x.ofLp i| ≤ ‖x‖ -/ exact PiLp.norm_apply_le x i
lemma Dec.mX {f} (h:Dec f) (a) : Dec fun x => X a x*f x :=
  h.le ((X_cont a).aestronglyMeasurable.mul h.1) 1 (∑ i,a i) fun x _ => by grw [abs_mul,X_le,one_mul]
lemma Qd_eq (a b c x) : Qd a b c x=∑ i:Fin 7, ![a,b 0,b 1,b 2,c,c,c] i*X (![![0,0,0],![1,0,0],![0,1,0],![0,0,1],![2,0,0],![0,2,0],![0,0,2]] i) x := by
  unfold Qd; co; simp [Fin.sum_univ_succ,X,Fin.prod_univ_succ]; /-> ⊢ a + (b.ofLp 0 * x.ofLp 0 + b.ofLp 1 * x.ofLp 1 + b.ofLp 2 * x.ofLp 2) + c * (x.ofLp 0 ^ 2 + x.ofLp 1 ^ 2 + x.ofLp 2 ^ 2) = a + (b.ofLp 0 * x.ofLp 0 + (b.ofLp 1 * x.ofLp 1 + (b.ofLp 2 * x.ofLp 2 + (c * x.ofLp 0 ^ 2 + (c * x.ofLp 1 ^ 2 + c * x.ofLp 2 ^ 2))))) -/ ring
lemma Dec.q {f} (h:Dec f) (a b c) : Dec fun x => Qd a b c x*f x := by
  simp only [Qd_eq,sum_mul,mul_assoc]; /-> ⊢ Dec fun x => ∑ x_1, ![a, b.ofLp 0, b.ofLp 1, b.ofLp 2, c, c, c] x_1 * (X (![![0, 0, 0], ![1, 0, 0], ![0, 1, 0], ![0, 0, 1], ![2, 0, 0], ![0, 2, 0], ![0, 0, 2]] x_1) x * f x) -/ exact Dec.sum _ fun i => (h.mX _).cm _
lemma toPi (f:Fn) : ∫ x,f x=∫ x:Fin 3→ℝ,f (WithLp.toLp 2 x) :=
  ((PiLp.volume_preserving_toLp (Fin 3)).integral_comp (MeasurableEquiv.toLp 2 _).measurableEmbedding f).symm
lemma GG {a b:ℝ} (h:0<a+b) (A B x) : G a A x*G b B x=exp (-(a*b/(a+b))*‖A-B‖^2)*G (a+b) ((a+b)⁻¹•(a•A+b•B)) x := by
  simp only [G,← exp_add]; congr 1; co; fs
lemma mix {w τ:ℝ→ℝ} {k f:Fn} (mw:Measurable w) (mt:Measurable τ) (mf:Continuous f)
    (h:∀ x:Space, x≠0 → 0<k x ∧ ∫ u in Set.Ioo 0 1, |w u| *G (τ u) 0 x=1/k x) (i:Integrable fun x => f x/k x) :
    ∫ x,f x/k x=∫ u in Set.Ioo 0 1, |w u| *∫ x,f x*G (τ u) 0 x := by
  have := integral_integral_swap (μ:=volume) (ν:=volume.restrict (Set.Ioo 0 1)) (f:=fun x u => f x*(|w u| *G (τ u) 0 x)) (by
    --> ⊢ Integrable (Function.uncurry fun x u => f x * (|w u| * G (τ u) 0 x)) (volume.prod (volume.restrict (Set.Ioo 0 1)))
    refine (integrable_prod_iff (Measurable.aestronglyMeasurable (by unfold G Function.uncurry; fun_prop))).2 ⟨ae0.mono fun x hx => ?_,i.norm.congr (ae0.mono fun x hx => ?_)⟩
    --> x : Space;  hx : x ≠ 0
    --> ⊢ Integrable (fun y => Function.uncurry (fun x u => f x * (|w u| * G (τ u) 0 x)) (x, y)) (volume.restrict (Set.Ioo 0 1))
    · refine Integrable.const_mul (.of_integral_ne_zero ?_) (f x)
      --> ⊢ ∫ (a : ℝ) in Set.Ioo 0 1, |w (x, a).2| * G (τ (x, a).2) 0 (x, a).1 ≠ 0
      dsimp only; rw [(h x hx).2]; have := (h x hx).1; /-> this : 0 < k x  ⊢ 1 / k x ≠ 0 -/ positivity
    --> x : Space;  hx : x ≠ 0
    --> ⊢ (fun a => ‖f a / k a‖) x = (fun x => ∫ (y : ℝ) in Set.Ioo 0 1, ‖Function.uncurry (fun x u => f x * (|w u| * G (τ u) 0 x)) (x, y)‖) x
    · have e (u) : |G u 0 x|=G u 0 x := abs_exp _
      simp only [Function.uncurry,norm_eq_abs,abs_mul,abs_abs,e,integral_const_mul,(h x hx).2,abs_div,abs_of_pos (h x hx).1]; /-> ⊢ |f x| / k x = |f x| * (1 / k x) -/ ring)
  --> this : ∫ (x : Space), ∫ (y : ℝ) in Set.Ioo 0 1, f x * (|w y| * G (τ y) 0 x) = ∫ (y : ℝ) in Set.Ioo 0 1, ∫ (x : Space), f x * (|w y| * G (τ y) 0 x)
  convert this using 1
  --> ⊢ ∫ (x : Space), f x / k x = ∫ (x : Space), ∫ (y : ℝ) in Set.Ioo 0 1, f x * (|w y| * G (τ y) 0 x)
  · refine integral_congr_ae (ae0.mono fun x hx => ?_); simp only [integral_const_mul,(h x hx).2]; /-> x : Space;  hx : x ≠ 0  ⊢ f x / k x = f x * (1 / k x) -/ ring
  --> ⊢ … = ∫ (y : ℝ) in Set.Ioo 0 1, ∫ (x : Space), f x * (|w y| * G (τ y) 0 x)
  · refine integral_congr_ae (Filter.Eventually.of_forall fun u => ?_); (try dsimp only); rw [← integral_const_mul]; refine integral_congr_ae (Filter.Eventually.of_forall fun x => ?_); (try dsimp only); /-> u : ℝ;  x : Space  ⊢ |w u| * (f x * G (τ u) 0 x) = f x * (|w u| * G (τ u) 0 x) -/ ring
lemma subst01 {f w:ℝ→ℝ} (g:ℝ→ℝ) (h:∀ u,0<u → u<1 → HasDerivAt f (w u) u ∧ 0<f u ∧ g (f u)=u)
    (k:∀ t,0<t → (0<g t ∧ g t<1) ∧ f (g t)=t) (F:ℝ→ℝ) : ∫ u in Set.Ioo 0 1, |w u| *F (f u)=∫ t in Set.Ioi 0,F t := by
  have : f '' Set.Ioo 0 1=Set.Ioi 0 := Set.ext fun t => ⟨fun ⟨u,a,b⟩ => b ▸ (h u a.1 a.2).2.1,fun a => ⟨_,k t a⟩⟩
  rw [← this,integral_image_eq_integral_abs_deriv_smul measurableSet_Ioo (fun u a => (h u a.1 a.2).1.hasDerivWithinAt) (Set.LeftInvOn.injOn (f₁':=g) fun u a => (h u a.1 a.2).2.2)]; /-> ⊢ ∫ (u : ℝ) in Set.Ioo 0 1, |w u| * F (f u) = ∫ (x : ℝ) in Set.Ioo 0 1, |w x| • F (f x) -/ rfl
lemma ioo (f:ℝ→ℝ) : ∫ u in Set.Ioo 0 1,f u=∫ u in (0:ℝ)..1,f u := by
  rw [intervalIntegral.integral_of_le zero_le_one,integral_Ioc_eq_integral_Ioo]
lemma boys_rec (n:ℕ) (x:ℝ) : (2*n+1)*boys n x-2*x*boys (n+1) x=exp (-x) := by
  simp only [boys,← intervalIntegral.integral_const_mul]
  rw [← intervalIntegral.integral_sub,intervalIntegral.integral_eq_sub_of_hasDerivAt (f:=fun t => t^(2*n+1)*exp (-x*t^2))]
  · simp
  · intro t _; refine ((hasDerivAt_pow _ t).mul ((hasDerivAt_pow 2 t).const_mul (-x)).exp).congr_deriv ?_; simp; ring
  all_goals apply Continuous.intervalIntegrable; fun_prop
lemma F0_eq (x) : F0 x=boys 0 x := by
  unfold F0; split_ifs with h; /-> h : x < 1234e-13  ⊢ boys 0 x = boys 0 x -/ rfl
  --> h : ¬x < 1234e-13  ⊢ sp * erf √x / √x = boys 0 x
  have p : 0<x := by linarith
  have := intervalIntegral.integral_comp_mul_left (a:=0) (b:=1) (fun t => exp (-t^2)) (sqrt_pos.2 p).ne'
  --> this : ∫ (x_1 : ℝ) in 0..1, rexp (-(√x * x_1) ^ 2) = (√x)⁻¹ • ∫ (x : ℝ) in √x * 0..√x * 1, rexp (-x ^ 2)
  simp only [mul_pow,sq_sqrt p.le] at this
  --> this : ∫ (x_1 : ℝ) in 0..1, rexp (-(x * x_1 ^ 2)) = (√x)⁻¹ • ∫ (x : ℝ) in √x * 0..√x * 1, rexp (-x ^ 2)
  simp [boys,this,sp,Numerics.erf]; fs
section
variable {p:ℝ} (hp:0<p)
include hp
lemma mu_rec (n:ℕ) : mu p (n+1)=n*mu p (n-1)/(2*p) := …  -- left out, as it's proved elsewhere
lemma mom0 (a b c d e f) : ∫ x,Qd a b c x*Qd d e f x*G p 0 x=vol p*(a*d+(⟪b,e⟫+3*(a*f+c*d))/(2*p)+15*c*f/(4*p^2)) := by
  have h (a b) : ∫ x,X a x*(X b x*G p 0 x)=∏ i,mu p (a i+b i) := by
    unfold mu; rw [toPi,← integral_fintype_prod_volume_eq_prod]; refine integral_congr_ae (Filter.Eventually.of_forall fun x => ?_); (try dsimp only)
    --> x : Fin 3 → ℝ
    --> ⊢ X a (WithLp.toLp 2 x) * (X b (WithLp.toLp 2 x) * G p 0 (WithLp.toLp 2 x)) = ∏ i, x i ^ (a i + b i) * rexp (-p * x i ^ 2)
    simp only [G,sub_zero,n3,X,Fin.prod_univ_three,mul_add,exp_add]; /-> ⊢ x 0 ^ a 0 * x 1 ^ a 1 * x 2 ^ a 2 * (x 0 ^ b 0 * x 1 ^ b 1 * x 2 ^ b 2 * (rexp (-p * x 0 ^ 2) * rexp (-p * x 1 ^ 2) * rexp (-p * x 2 ^ 2))) = x 0 ^ (a 0 + b 0) * rexp (-p * x 0 ^ 2) * (x 1 ^ (a 1 + b 1) * rexp (-p * x 1 ^ 2)) * (x 2 ^ (a 2 + b 2) * rexp (-p * x 2 ^ 2)) -/ ring
  have k (u v:Fin 7→ℝ) (a b:Fin 7→Fin 3→ℕ) : ∫ x,(∑ i,u i*X (a i) x)*(∑ i,v i*X (b i) x)*G p 0 x=∑ i:Fin 7×Fin 7,∫ x,u i.1*v i.2*(X (a i.1) x*(X (b i.2) x*G p 0 x)) := by
    rw [← integral_finset_sum _ fun i _ => ((((decG hp 0).mX _).mX _).cm _).i0]; refine integral_congr_ae (Filter.Eventually.of_forall fun x => ?_); (try dsimp only)
    --> x : Space
    --> ⊢ ((∑ i, u i * X (a i) x) * ∑ i, v i * X (b i) x) * G p 0 x = ∑ i, u i.1 * v i.2 * (X (a i.1) x * (X (b i.2) x * G p 0 x))
    rw [sum_mul_sum]; simp only [sum_mul,Fintype.sum_prod_type]; refine Finset.sum_congr rfl fun i hi => Finset.sum_congr rfl fun j hj => ?_; /-> i : Fin 7;  hi : i ∈ univ;  j : Fin 7;  hj : j ∈ univ  ⊢ u i * X (a i) x * (v j * X (b j) x) * G p 0 x = u i * v j * (X (a i) x * (X (b j) x * G p 0 x)) -/ ring
  have z : mu p 0=√(π/p) := by simpa [mu] using integral_gaussian p
  simp only [Qd_eq,k,integral_const_mul,h,vol,i3]
  generalize √(π/p)=s at *
  --> s : ℝ;  z : mu p 0 = s  ⊢ (long)
  simp [Fintype.sum_prod_type,Fin.sum_univ_succ,Fin.prod_univ_succ,mu_rec hp,z]; fs
lemma mom4 (P a b c d e f) : ∫ x,Qd a b c x*Qd d e f x*G p P x=vol p*(Qd a b c P*Qd d e f P+(⟪b+(2*c)•P,e+(2*f)•P⟫+3*(Qd a b c P*f+c*Qd d e f P))/(2*p)+15*c*f/(4*p^2)) := by
  rw [← mom0 hp,← integral_add_right_eq_self _ P]; refine integral_congr_ae (Filter.Eventually.of_forall fun x => ?_); (try dsimp only)
  --> x : Space
  --> ⊢ Qd a b c (x + P) * Qd d e f (x + P) * G p P (x + P) = Qd (Qd a b c P) (b + (2 * c) • P) c x * Qd (Qd d e f P) (e + (2 * f) • P) f x * G p 0 x
  congr 1; /-> ⊢ Qd a b c (x + P) * Qd d e f (x + P) = … -/ congr 1 <;> (unfold Qd; co; ring)
  --> ⊢ G p P (x + P) = G p 0 x
  simp [G]
lemma mom2 (P a b c) : ∫ x,Qd a b c x*G p P x=vol p*(Qd a b c P+3*c/(2*p)) := by
  simpa [Qd] using mom4 hp P a b c 1 0 0
lemma intG (P) : ∫ x,G p P x=vol p := by simpa [Qd] using mom2 hp P 1 0 0
lemma momS (P a b c) {s:ℝ} (hs:0<s) : ∫ x,Qd a b c x*G p P x*G (p/s^2-p) 0 x=vol p*s^3*exp (-(p*‖P‖^2)*(1-s^2))*(a+⟪b,P⟫*s^2+c*(‖P‖^2*(s^2)^2+3*s^2/(2*p))) := by
  have e (x) : Qd a b c x*G p P x*G (p/s^2-p) 0 x=exp (-(p*‖P‖^2)*(1-s^2))*(Qd a b c x*G (p/s^2) (s^2•P) x) := by
    rw [mul_assoc,mul_left_comm (rexp _)]; simp only [G,← exp_add]; congr 2; co; /-> ⊢ -p * ((x.ofLp 0 - P.ofLp 0) ^ 2 + (x.ofLp 1 - P.ofLp 1) ^ 2 + (x.ofLp 2 - P.ofLp 2) ^ 2) + -(p / s ^ 2 - p) * ((x.ofLp 0 - 0) ^ 2 + (x.ofLp 1 - 0) ^ 2 + (x.ofLp 2 - 0) ^ 2) = -(p * (P.ofLp 0 ^ 2 + P.ofLp 1 ^ 2 + P.ofLp 2 ^ 2)) * (1 - s ^ 2) + -(p / s ^ 2) * ((x.ofLp 0 - s ^ 2 * P.ofLp 0) ^ 2 + (x.ofLp 1 - s ^ 2 * P.ofLp 1) ^ 2 + (x.ofLp 2 - s ^ 2 * P.ofLp 2) ^ 2) -/ fs
  have v : vol (p/s^2)=vol p*s^3 := by
    unfold vol; rw [← div_mul,sqrt_mul (by positivity),sqrt_sq hs.le]; /-> ⊢ (√(π / p) * s) ^ 3 = √(π / p) ^ 3 * s ^ 3 -/ ring
  simp only [e]; rw [integral_const_mul,mom2 (by positivity),v,Qd]; generalize rexp _=E; co; /-> E : ℝ  ⊢ (long) -/ fs
lemma intVV (P) : ∫ x,G p P x/‖x‖^2=vol p*2*p*exp (-(p*‖P‖^2))*boys 0 (-(p*‖P‖^2)) := by
  rw [mix (w:=fun u => -(2*p/u^3)) (τ:=fun u => p/u^2-p) (by fun_prop) (by fun_prop) (by fun_prop) ?_ (decG hp P).i2]
  --> ⊢ ∫ (u : ℝ) in Set.Ioo 0 1, |(-(2 * p / u ^ 3))| * ∫ (x : Space), G p P x * G (p / u ^ 2 - p) 0 x = …
  · rw [boys,← ioo,← integral_const_mul]; refine setIntegral_congr_fun measurableSet_Ioo fun u ⟨h,_⟩ => ?_
    --> u : ℝ;  x✝ : u ∈ Set.Ioo 0 1;  h : 0 < u;  right✝ : u < 1
    --> ⊢ … = … * (u ^ (2 * 0) * rexp (- -(p * ‖P‖ ^ 2) * u ^ 2))
    have := momS hp P 1 0 0 h
    --> this : ∫ (x : Space), Qd 1 0 0 x * G p P x * G (p / u ^ 2 - p) 0 x = vol p * u ^ 3 * rexp (-(p * ‖P‖ ^ 2) * (1 - u ^ 2)) * (1 + ⟪0, P⟫ * u ^ 2 + 0 * (‖P‖ ^ 2 * (u ^ 2) ^ 2 + 3 * u ^ 2 / (2 * p)))
    simp only [Qd,inner_zero_left,zero_mul,add_zero,one_mul] at this
    --> this : ∫ (x : Space), G p P x * G (p / u ^ 2 - p) 0 x = vol p * u ^ 3 * rexp (-(p * ‖P‖ ^ 2) * (1 - u ^ 2)) * 1
    rw [this,abs_neg,abs_of_pos (by positivity),show -(p*‖P‖^2)*(1-u^2)= -(p*‖P‖^2)+ - -(p*‖P‖^2)*u^2 by ring,exp_add]; /-> ⊢ 2 * p / u ^ 3 * (vol p * u ^ 3 * (rexp (-(p * ‖P‖ ^ 2)) * rexp (- -(p * ‖P‖ ^ 2) * u ^ 2)) * 1) = … -/ fs
  --> ⊢ ∀ (x : Space), x ≠ 0 → 0 < ‖x‖ ^ 2 ∧ ∫ (u : ℝ) in Set.Ioo 0 1, |(-(2 * p / u ^ 3))| * G (p / u ^ 2 - p) 0 x = 1 / ‖x‖ ^ 2
  intro x hx; have r := norm_pos_iff.2 hx
  --> x : Space;  hx : x ≠ 0;  r : 0 < ‖x‖
  refine ⟨by positivity,(subst01 (f:=fun u => p/u^2-p) (fun t => √(p/(t+p))) (fun u a b => ⟨?_,?_,?_⟩) (fun t a => ⟨⟨by positivity,?_⟩,?_⟩) (fun t => G t 0 x)).trans ?_⟩
  --> u : ℝ;  a : 0 < u;  b : u < 1  ⊢ HasDerivAt (fun u => p / u ^ 2 - p) (-(2 * p / u ^ 3)) u
  · refine (((hasDerivAt_const u p).div (hasDerivAt_pow 2 u) (by positivity)).sub_const p).congr_deriv ?_; simp; /-> ⊢ -(p * (2 * u)) / (u ^ 2) ^ 2 = -(2 * p / u ^ 3) -/ fs
  --> u : ℝ;  a : 0 < u;  b : u < 1  ⊢ 0 < p / u ^ 2 - p
  · rw [sub_pos,lt_div_iff₀ (by positivity)]; /-> ⊢ p * u ^ 2 < p -/ exact mul_lt_of_lt_one_right hp (by nlinarith)
  --> u : ℝ;  a : 0 < u;  b : u < 1  ⊢ √(p / (p / u ^ 2 - p + p)) = u
  · rw [sub_add_cancel,div_div_cancel₀ hp.ne',sqrt_sq a.le]
  --> t : ℝ;  a : 0 < t  ⊢ √(p / (t + p)) < 1
  · rw [sqrt_lt' one_pos,div_lt_iff₀ (by positivity)]; /-> ⊢ p < 1 ^ 2 * (t + p) -/ linarith
  --> t : ℝ;  a : 0 < t  ⊢ p / √(p / (t + p)) ^ 2 - p = t
  · rw [sq_sqrt (by positivity)]; /-> ⊢ p / (p / (t + p)) - p = t -/ fs
  --> ⊢ ∫ (t : ℝ) in Set.Ioi 0, G t 0 x = 1 / ‖x‖ ^ 2
  · have := integral_exp_mul_Ioi (a:= -‖x‖^2) (by nlinarith) 0
    --> this : ∫ (x_1 : ℝ) in Set.Ioi 0, rexp (-‖x‖ ^ 2 * x_1) = -rexp (-‖x‖ ^ 2 * 0) / -‖x‖ ^ 2
    simpa [G,mul_comm] using this
lemma intV0 (P a b c) : ∫ x,Qd a b c x*G p P x/‖x‖=2*π/p*((a+⟪b,P⟫+c*(‖P‖^2+3/(2*p)))*boys 0 (p*‖P‖^2)+(-⟪b,P⟫-c*(2*‖P‖^2+3/(2*p)))*boys 1 (p*‖P‖^2)+c*‖P‖^2*boys 2 (p*‖P‖^2)) := by
  rw [mix (w:=fun u => 2/√(π/p)*(1/√(1-u^2)^3)) (τ:=fun u => p*(u/√(1-u^2))^2) (by fun_prop) (by fun_prop) (by unfold Qd; fun_prop) ?_ ((decG hp P).q a b c).i1]
  --> ⊢ ∫ (u : ℝ) in Set.Ioo 0 1, |2 / √(π / p) * (1 / √(1 - u ^ 2) ^ 3)| * ∫ (x : Space), Qd a b c x * G p P x * G (p * (u / √(1 - u ^ 2)) ^ 2) 0 x = …
  · simp only [boys,← intervalIntegral.integral_const_mul]
    --> ⊢ … = 2 * π / p * (((∫ (x : ℝ) in 0..1, … * (x ^ (2 * 0) * rexp (-(p * ‖P‖ ^ 2) * x ^ 2))) + ∫ (x : ℝ) in 0..1, … * (x ^ (2 * 1) * rexp (-(p * ‖P‖ ^ 2) * x ^ 2))) + ∫ (x : ℝ) in 0..1, c * ‖P‖ ^ 2 * (x ^ (2 * 2) * rexp (-(p * ‖P‖ ^ 2) * x ^ 2)))
    rw [← intervalIntegral.integral_add,← intervalIntegral.integral_add,← ioo,← integral_const_mul]
    rotate_left; /-> ⊢ IntervalIntegrable (fun x => … + …) volume 0 1 -/ iterate 4 (apply Continuous.intervalIntegrable; fun_prop)
    --> ⊢ … = ∫ (a_1 : ℝ) in Set.Ioo 0 1, 2 * π / p * (… * (a_1 ^ (2 * 0) * rexp (-(p * ‖P‖ ^ 2) * a_1 ^ 2)) + … * (a_1 ^ (2 * 1) * rexp (-(p * ‖P‖ ^ 2) * a_1 ^ 2)) + c * ‖P‖ ^ 2 * (a_1 ^ (2 * 2) * rexp (-(p * ‖P‖ ^ 2) * a_1 ^ 2)))
    refine setIntegral_congr_fun measurableSet_Ioo fun u ⟨h,k⟩ => ?_
    --> u : ℝ;  x✝ : u ∈ Set.Ioo 0 1;  h : 0 < u;  k : u < 1
    --> ⊢ … = 2 * π / p * (… * (u ^ (2 * 0) * rexp (-(p * ‖P‖ ^ 2) * u ^ 2)) + … * (u ^ (2 * 1) * rexp (-(p * ‖P‖ ^ 2) * u ^ 2)) + c * ‖P‖ ^ 2 * (u ^ (2 * 2) * rexp (-(p * ‖P‖ ^ 2) * u ^ 2)))
    have q : 0<1-u^2 := by nlinarith
    have e : p*(u/√(1-u^2))^2=p/√(1-u^2)^2-p := by rw [div_pow,sq_sqrt q.le]; /-> ⊢ p * (u ^ 2 / (1 - u ^ 2)) = p / (1 - u ^ 2) - p -/ fs
    rw [e,momS hp _ _ _ _ (sqrt_pos.2 q),abs_of_pos (by positivity),sq_sqrt q.le,sub_sub_cancel,vol,pow_succ (√(π/p)),sq_sqrt (by positivity)]
    --> ⊢ … * (π / p * √(π / p) * √(1 - u ^ 2) ^ 3 * rexp (-(p * ‖P‖ ^ 2) * u ^ 2) * (a + ⟪b, P⟫ * (1 - u ^ 2) + c * (‖P‖ ^ 2 * (1 - u ^ 2) ^ 2 + 3 * (1 - u ^ 2) / (2 * p)))) = …
    generalize rexp _=E; /-> E : ℝ  ⊢ … * (π / p * √(π / p) * √(1 - u ^ 2) ^ 3 * E * …) = 2 * π / p * (… * (u ^ (2 * 0) * E) + … * (u ^ (2 * 1) * E) + c * ‖P‖ ^ 2 * (u ^ (2 * 2) * E)) -/ fs
  --> ⊢ ∀ (x : Space), x ≠ 0 → 0 < ‖x‖ ∧ ∫ (u : ℝ) in Set.Ioo 0 1, |2 / √(π / p) * (1 / √(1 - u ^ 2) ^ 3)| * G (p * (u / √(1 - u ^ 2)) ^ 2) 0 x = 1 / ‖x‖
  intro x hx; have r := norm_pos_iff.2 hx
  --> x : Space;  hx : x ≠ 0;  r : 0 < ‖x‖
  refine ⟨r,?_⟩
  --> ⊢ ∫ (u : ℝ) in Set.Ioo 0 1, |2 / √(π / p) * (1 / √(1 - u ^ 2) ^ 3)| * G (p * (u / √(1 - u ^ 2)) ^ 2) 0 x = 1 / ‖x‖
  simp only [abs_mul,mul_assoc,integral_const_mul]
  --> ⊢ |2 / √(π / p)| * ∫ (a : ℝ) in Set.Ioo 0 1, |1 / √(1 - a ^ 2) ^ 3| * G (p * (a / √(1 - a ^ 2)) ^ 2) 0 x = 1 / ‖x‖
  rw [subst01 (f:=fun u => u/√(1-u^2)) (fun t => sin (arctan t)) (fun u a b => ?_) (fun t a => ?_) (fun t => G (p*t^2) 0 x)]
  --> ⊢ |2 / √(π / p)| * ∫ (t : ℝ) in Set.Ioi 0, G (p * t ^ 2) 0 x = 1 / ‖x‖
  · have e (t) : G (p*t^2) 0 x=exp (-(p*‖x‖^2)*t^2) := by simp [G]; /-> ⊢ p * t ^ 2 * ‖x‖ ^ 2 = p * ‖x‖ ^ 2 * t ^ 2 -/ ring
    simp only [e]; rw [integral_gaussian_Ioi,← div_div,sqrt_div (x:=π/p) (by positivity),sqrt_sq r.le,abs_of_pos (by positivity)]; /-> ⊢ 2 / √(π / p) * (√(π / p) / ‖x‖ / 2) = 1 / ‖x‖ -/ fs
  --> u : ℝ;  a : 0 < u;  b : u < 1
  --> ⊢ HasDerivAt (fun u => u / √(1 - u ^ 2)) (1 / √(1 - u ^ 2) ^ 3) u ∧ 0 < u / √(1 - u ^ 2) ∧ sin (arctan (u / √(1 - u ^ 2))) = u
  · have q : 0<1-u^2 := by nlinarith
    refine ⟨?_,by positivity,?_⟩
    --> ⊢ HasDerivAt (fun u => u / √(1 - u ^ 2)) (1 / √(1 - u ^ 2) ^ 3) u
    · refine ((hasDerivAt_id' u).div (((hasDerivAt_pow 2 u).const_sub 1).sqrt q.ne') (by positivity)).congr_deriv ?_
      --> ⊢ (1 * √(1 - u ^ 2) - u * (-(↑2 * u ^ (2 - 1)) / (2 * √(1 - u ^ 2)))) / √(1 - u ^ 2) ^ 2 = 1 / √(1 - u ^ 2) ^ 3
      norm_num; field_simp; /-> ⊢ √(1 - u ^ 2) ^ 2 - -u ^ 2 = 1 -/ linarith [sq_sqrt q.le]
    --> ⊢ sin (arctan (u / √(1 - u ^ 2))) = u
    · rw [← arcsin_eq_arctan ⟨by linarith,b⟩,sin_arcsin (by linarith) b.le]
  --> t : ℝ;  a : 0 < t
  --> ⊢ (0 < sin (arctan t) ∧ sin (arctan t) < 1) ∧ sin (arctan t) / √(1 - sin (arctan t) ^ 2) = t
  · refine ⟨⟨by rw [sin_arctan]; positivity,by nlinarith [sin_sq_add_cos_sq (arctan t),pow_pos (cos_arctan_pos t) 2]⟩,?_⟩
    --> ⊢ sin (arctan t) / √(1 - sin (arctan t) ^ 2) = t
    rw [← cos_sq',sqrt_sq (cos_arctan_pos t).le,← tan_eq_sin_div_cos,tan_arctan]
lemma intV (P a b c) : ∫ x,Qd a b c x*G p P x/‖x‖=2*π/p*((a+⟪b,P⟫+c*(‖P‖^2+3/(2*p)))*F0 (p*‖P‖^2)-(⟪b,P⟫+c*2*‖P‖^2)*boys 1 (p*‖P‖^2)-c/(2*p)*exp (-(p*‖P‖^2))) := by
  rw [intV0 hp,F0_eq,← boys_rec 1]; push_cast; /-> ⊢ 2 * π / p * (… * boys 0 (p * ‖P‖ ^ 2) + (-⟪b, P⟫ - c * (2 * ‖P‖ ^ 2 + 3 / (2 * p))) * boys 1 (p * ‖P‖ ^ 2) + c * ‖P‖ ^ 2 * boys 2 (p * ‖P‖ ^ 2)) = 2 * π / p * ((a + ⟪b, P⟫ + c * (‖P‖ ^ 2 + 3 / (2 * p))) * boys 0 (p * ‖P‖ ^ 2) - … - c / (2 * p) * ((2 * 1 + 1) * boys 1 (p * ‖P‖ ^ 2) - 2 * (p * ‖P‖ ^ 2) * boys 2 (p * ‖P‖ ^ 2))) -/ fs
lemma vol_eq : vol p=2*π/p*(sp*√(1/p)) := by
  rw [vol,pow_succ,sq_sqrt (by positivity),sp,sqrt_div pi_pos.le]; simp; /-> ⊢ π / p * (√π / √p) = 2 * π / p * (√π / 2 * (√p)⁻¹) -/ ring
end
structure Ker (k:Fn) (K:ℝ→ℝ→ℝ) : Prop where
  m : Measurable k
  i : ∀ f,Dec f → Integrable fun x => f x*k x
  e : ∀ p,0<p → ∀ P,∫ x,G p P x*k x=vol p*K (1/p) (‖P‖^2)
lemma sp_pos : 0<sp := by unfold sp; positivity
lemma kerC : Ker (fun x => ‖x‖⁻¹) kC := by
  refine ⟨by fun_prop,fun f h => h.i1,fun p hp P => ?_⟩
  --> p : ℝ;  hp : 0 < p;  P : Space  ⊢ ∫ (x : Space), G p P x * ‖x‖⁻¹ = vol p * kC (1 / p) (‖P‖ ^ 2)
  have := intV hp P 1 0 0; simp [Qd] at this
  --> this : ∫ (x : Space), G p P x / ‖x‖ = 2 * π / p * F0 (p * ‖P‖ ^ 2)
  refine this.trans ?_; have := sp_pos
  --> this : 0 < sp  ⊢ 2 * π / p * F0 (p * ‖P‖ ^ 2) = vol p * kC (1 / p) (‖P‖ ^ 2)
  rw [vol_eq hp,kC]; /-> ⊢ 2 * π / p * F0 (p * ‖P‖ ^ 2) = 2 * π / p * (sp * √(1 / p)) * (F0 (‖P‖ ^ 2 / (1 / p)) / (sp * √(1 / p))) -/ fs
lemma kerR : Ker (fun x => ‖x‖) kR := by
  refine ⟨by fun_prop,fun f h => by simpa [mul_comm] using h.r.i0,fun p hp P => ?_⟩
  --> p : ℝ;  hp : 0 < p;  P : Space  ⊢ ∫ (x : Space), G p P x * ‖x‖ = vol p * kR (1 / p) (‖P‖ ^ 2)
  refine Eq.trans ?_ ((intV hp P 0 0 1).trans ?_)
  --> ⊢ ∫ (x : Space), G p P x * ‖x‖ = ∫ (x : Space), Qd 0 0 1 x * G p P x / ‖x‖
  · refine integral_congr_ae (Filter.Eventually.of_forall fun x => ?_); (try dsimp only); simp [Qd]; /-> x : Space  ⊢ G p P x * ‖x‖ = ‖x‖ ^ 2 * G p P x / ‖x‖ -/ fs
  --> ⊢ 2 * π / p * ((0 + ⟪0, P⟫ + 1 * (‖P‖ ^ 2 + 3 / (2 * p))) * F0 (p * ‖P‖ ^ 2) - (⟪0, P⟫ + 1 * 2 * ‖P‖ ^ 2) * boys 1 (p * ‖P‖ ^ 2) - 1 / (2 * p) * rexp (-(p * ‖P‖ ^ 2))) = vol p * kR (1 / p) (‖P‖ ^ 2)
  have := sp_pos
  --> this : 0 < sp
  simp only [vol_eq hp,kR,show ‖P‖^2/(1/p)=p*‖P‖^2 by fs,F0_eq,← boys_rec 0,inner_zero_left]; push_cast; /-> ⊢ 2 * π / p * ((0 + 0 + 1 * (‖P‖ ^ 2 + 3 / (2 * p))) * boys 0 (p * ‖P‖ ^ 2) - (0 + 1 * 2 * ‖P‖ ^ 2) * boys 1 (p * ‖P‖ ^ 2) - 1 / (2 * p) * ((2 * 0 + 1) * boys 0 (p * ‖P‖ ^ 2) - 2 * (p * ‖P‖ ^ 2) * boys 1 (p * ‖P‖ ^ 2))) = 2 * π / p * (sp * √(1 / p)) * (((‖P‖ ^ 2 + 1 / p / 2) * boys 0 (p * ‖P‖ ^ 2) + 1 / p / 2 * ((2 * 0 + 1) * boys 0 (p * ‖P‖ ^ 2) - 2 * (p * ‖P‖ ^ 2) * boys 1 (p * ‖P‖ ^ 2))) / (sp * √(1 / p))) -/ fs
def TG (a:ℝ) (A x:Space) := Qd (3*a-2*a^2*‖A‖^2) ((4*a^2)•A) (-2*a^2) x*G a A x
section
variable {a b:ℝ} (ha:0<a) (hb:0<b) (A B:Space)
include ha hb
lemma six : (∫ x,G a A x*G b B x)=iS a b ⟪A,A⟫ ⟪A,B⟫ ⟪B,B⟫ ∧ (∫ x,TG a A x*G b B x)=iT a b ⟪A,A⟫ ⟪A,B⟫ ⟪B,B⟫ ∧
    (∫ x,TG a A x*TG b B x)=iTT a b ⟪A,A⟫ ⟪A,B⟫ ⟪B,B⟫ ∧ (∫ x,G a A x*G b B x/‖x‖)=iV a b ⟪A,A⟫ ⟪A,B⟫ ⟪B,B⟫ ∧
    (∫ x,G a A x*G b B x/‖x‖^2)=iVV a b ⟪A,A⟫ ⟪A,B⟫ ⟪B,B⟫ ∧ (∫ x,TG a A x*G b B x/‖x‖)=iTV a b ⟪A,A⟫ ⟪A,B⟫ ⟪B,B⟫ := by
  have h := add_pos ha hb
  --> h : 0 < a + b
  have e (x) : G a A x*G b B x=iK a b ⟪A,A⟫ ⟪A,B⟫ ⟪B,B⟫*G (a+b) ((a+b)⁻¹•(a•A+b•B)) x := by
    rw [GG h,iK,norm_sub_sq_real]; /-> ⊢ rexp (-(a * b / (a + b)) * (‖A‖ ^ 2 - 2 * ⟪A, B⟫ + ‖B‖ ^ 2)) * … = rexp (-(a * b / (a + b)) * (⟪A, A⟫ - 2 * ⟪A, B⟫ + ⟪B, B⟫)) * G (a + b) ((a + b)⁻¹ • (a • A + b • B)) x -/ simp only [real_inner_self_eq_norm_sq]
  have p : iP a b ⟪A,A⟫ ⟪A,B⟫ ⟪B,B⟫=‖(a+b)⁻¹•(a•A+b•B)‖^2 := by unfold iP; co; /-> ⊢ (a * a * (A.ofLp 0 * A.ofLp 0 + A.ofLp 1 * A.ofLp 1 + A.ofLp 2 * A.ofLp 2) + 2 * a * b * (A.ofLp 0 * B.ofLp 0 + A.ofLp 1 * B.ofLp 1 + A.ofLp 2 * B.ofLp 2) + b * b * (B.ofLp 0 * B.ofLp 0 + B.ofLp 1 * B.ofLp 1 + B.ofLp 2 * B.ofLp 2)) / (a + b) ^ 2 = ((a + b)⁻¹ * (a * A.ofLp 0 + b * B.ofLp 0)) ^ 2 + ((a + b)⁻¹ * (a * A.ofLp 1 + b * B.ofLp 1)) ^ 2 + ((a + b)⁻¹ * (a * A.ofLp 2 + b * B.ofLp 2)) ^ 2 -/ fs
  simp only [iS,iT,iTT,iV,iVV,iTV,p,TG]
  generalize iK _ _ _ _ _=K at *
  --> K : ℝ;  e : ∀ (x : Space), G a A x * G b B x = K * G (a + b) ((a + b)⁻¹ • (a • A + b • B)) x
  --> ⊢ (long)
  have e1 (q x) : q*G a A x*G b B x=K*(q*G (a+b) ((a+b)⁻¹•(a•A+b•B)) x) := by linear_combination q*e x
  have e2 (q r x) : q*G a A x*(r*G b B x)=K*(q*r*G (a+b) ((a+b)⁻¹•(a•A+b•B)) x) := by linear_combination q*r*e x
  have v := fun P => intV h P 1 0 0; simp [Qd] at v
  --> v : ∀ (P : Space), ∫ (x : Space), G (a + b) P x / ‖x‖ = 2 * π / (a + b) * F0 ((a + b) * ‖P‖ ^ 2)
  --> ⊢ (long)
  simp only [e,e1,e2,mul_div_assoc K,integral_const_mul,intG h,mom2 h,mom4 h,intV h,intVV h,v,true_and]
  generalize F0 _=u; generalize boys 1 _=v; generalize boys 0 _=w; generalize rexp _=E
  --> u v w E : ℝ  ⊢ (long)
  unfold Qd; co
  refine ⟨?_,?_,?_,?_⟩ <;> fs
lemma Ker.two {k K} (h:Ker k K) : Integrable (fun z:Space×Space => G a A z.1*G b B z.2*k (z.1-z.2)) ∧
    ∫ z:Space×Space,G a A z.1*G b B z.2*k (z.1-z.2)=vol a*vol b*K (1/a+1/b) (‖A-B‖^2) := by
  have p := add_pos ha hb; have q : 0<a*b/(a+b) := by positivity
  --> p : 0 < a + b
  have s (x y) : G a A (x+y)=G a (A-x) y := by unfold G; congr 4; /-> ⊢ x + y - A = y - (A - x) -/ abel
  have e (x) : ∫ y,G a A (x+y)*G b B y=vol (a+b)*G (a*b/(a+b)) (A-B) x := by
    simp only [s,GG p,integral_const_mul,intG p]; rw [mul_comm,G]; congr 3; co; /-> ⊢ (A.ofLp 0 - x.ofLp 0 - B.ofLp 0) ^ 2 + (A.ofLp 1 - x.ofLp 1 - B.ofLp 1) ^ 2 + (A.ofLp 2 - x.ofLp 2 - B.ofLp 2) ^ 2 = (x.ofLp 0 - (A.ofLp 0 - B.ofLp 0)) ^ 2 + (x.ofLp 1 - (A.ofLp 1 - B.ofLp 1)) ^ 2 + (x.ofLp 2 - (A.ofLp 2 - B.ofLp 2)) ^ 2 -/ ring
  have ab (a A x) : ‖G a A x‖=G a A x := abs_exp _
  have I : Integrable (fun z:Space×Space => G a A (z.1+z.2)*G b B z.2*k z.1) (volume.prod volume) := by
    have := h.m
    --> this : Measurable k
    refine (integrable_prod_iff (Measurable.aestronglyMeasurable (by unfold G; fun_prop))).2 ⟨.of_forall fun x => ?_,?_⟩
    --> x : Space  ⊢ Integrable (fun y => G a A ((x, y).1 + (x, y).2) * G b B (x, y).2 * k (x, y).1) volume
    · simp only [s]; /-> ⊢ Integrable (fun y => G a (A - x) y * G b B y * k x) volume -/ exact ((decG ha _).mul (decG hb _)).i0.mul_const _
    --> ⊢ Integrable (fun x => ∫ (y : Space), ‖G a A ((x, y).1 + (x, y).2) * G b B (x, y).2 * k (x, y).1‖) volume
    · simp only [norm_mul,ab,integral_mul_const,e]
      --> ⊢ Integrable (fun x => vol (a + b) * G (a * b / (a + b)) (A - B) x * ‖k x‖) volume
      simpa only [norm_mul,ab,mul_assoc] using (h.i _ (decG q (A-B))).norm.const_mul (vol (a+b))
  have m := measurePreserving_sub_prod (volume:Measure Space) volume
  --> m : MeasurePreserving (fun z => (z.1 - z.2, z.2)) (volume.prod volume) (volume.prod volume)
  refine ⟨by simpa [Function.comp_def,Measure.volume_eq_prod] using m.integrable_comp_of_integrable I,?_⟩
  --> ⊢ ∫ (z : Space × Space), G a A z.1 * G b B z.2 * k (z.1 - z.2) = vol a * vol b * K (1 / a + 1 / b) (‖A - B‖ ^ 2)
  have := integral_map m.aemeasurable (m.map_eq.symm ▸ I.1)
  --> this : ∫ (y : Space × Space), G a A (y.1 + y.2) * G b B y.2 * k y.1 ∂Measure.map (fun z => (z.1 - z.2, z.2)) (volume.prod volume) = ∫ (x : Space × Space), G a A ((x.1 - x.2, x.2).1 + (x.1 - x.2, x.2).2) * G b B (x.1 - x.2, x.2).2 * k (x.1 - x.2, x.2).1 ∂volume.prod volume
  simp only [m.map_eq,sub_add_cancel] at this
  --> this : ∫ (y : Space × Space), … ∂volume.prod volume = ∫ (x : Space × Space), G a A x.1 * G b B x.2 * k (x.1 - x.2) ∂volume.prod volume
  rw [Measure.volume_eq_prod,← this,integral_prod _ I]
  --> ⊢ ∫ (x : Space) (y : Space), G a A ((x, y).1 + (x, y).2) * G b B (x, y).2 * k (x, y).1 = …
  simp only [integral_mul_const,e]; simp only [mul_assoc,integral_const_mul,h.e _ q]
  --> ⊢ vol (a + b) * (vol (a * b / (a + b)) * K (1 / (a * b / (a + b))) (‖A - B‖ ^ 2)) = vol a * (vol b * K (1 / a + 1 / b) (‖A - B‖ ^ 2))
  rw [← mul_assoc,← mul_assoc]; congr 1
  --> ⊢ vol (a + b) * vol (a * b / (a + b)) = vol a * vol b
  · simp only [vol,← mul_pow]; rw [← sqrt_mul (by positivity),← sqrt_mul (by positivity)]; congr 2; /-> ⊢ π / (a + b) * (π / (a * b / (a + b))) = π / a * (π / b) -/ fs
  --> ⊢ K (1 / (a * b / (a + b))) (‖A - B‖ ^ 2) = K (1 / a + 1 / b) (‖A - B‖ ^ 2)
  · congr 1; /-> ⊢ 1 / (a * b / (a + b)) = 1 / a + 1 / b -/ fs
end

end Z
end
noncomputable section namespace Z open MeasureTheory Numerics Finset Filter Topology open Real hiding sqrt open scoped RealInnerProductSpace set_option maxHeartbeats 400000 set_option maxRecDepth 10000
def ee (i:Fin 3) : Space := EuclideanSpace.single i 1
def LD (i:Fin 3) (f g:Fn) := ∀ x:Space, x≠0 → HasDerivAt (fun t:ℝ => f (x+t•ee i)) (g x) 0
section
variable {i:Fin 3} {f g u v:Fn}
lemma LD.add (h:LD i f g) (k:LD i u v) : LD i (fun x => f x+u x) fun x => g x+v x := fun x hx => (h x hx).add (k x hx)
lemma LD.cm (h:LD i f g) (c:ℝ) : LD i (fun x => c*f x) fun x => c*g x := fun x hx => (h x hx).const_mul c
lemma LD.mul (h:LD i f g) (k:LD i u v) : LD i (fun x => f x*u x) fun x => g x*u x+f x*v x := fun x hx => ((h x hx).mul (k x hx)).congr_deriv (by simp)
lemma LD.int (h:LD i f g) (a:Integrable f) (b:Integrable g) : ∫ x,g x=0 := …  -- left out, as it's much like another proof
end
structure Jet (i:Fin 3) (f g h:Fn) : Prop where
  a : LD i f g
  b : LD i g h
  c : Dec f
  d : Dec fun x => ‖x‖*g x
  e : Dec fun x => ‖x‖^2*h x
lemma Dec.ii {f g:Fn} (h:Dec f) (e:∀ x,f x=g x*‖x‖^2) : Integrable g :=
  h.i2.congr (ae0.mono fun x hx => by simp [e,hx])
lemma Jet.ibp {i f g h u v w} (a:Jet i f g h) (b:Jet i u v w) : Integrable (fun x => f x*w x) ∧ ∫ x,f x*w x= -∫ x,g x*v x := by
  have p : Integrable fun x => f x*w x := (a.c.mul b.e).ii (by intros;/-> x✝ : Space  ⊢ f x✝ * (‖x✝‖ ^ 2 * w x✝) = f x✝ * w x✝ * ‖x✝‖ ^ 2 -/ ring)
  have q : Integrable fun x => g x*v x := (a.d.mul b.d).ii (by intros;/-> x✝ : Space  ⊢ ‖x✝‖ * g x✝ * (‖x✝‖ * v x✝) = g x✝ * v x✝ * ‖x✝‖ ^ 2 -/ ring)
  have := (a.a.mul b.b).int ((a.c.r.mul b.d).ii (by intros;ring)) (q.add p)
  --> this : ∫ (x : Space), g x * v x + f x * w x = 0
  rw [integral_add q p] at this; /-> this : (∫ (a : Space), g a * v a) + ∫ (a : Space), f a * w a = 0 -/ exact ⟨p,by linarith⟩
lemma Jet.add {i f g h u v w} (a:Jet i f g h) (b:Jet i u v w) : Jet i (f+u) (g+v) (h+w) :=
  ⟨a.a.add b.a,a.b.add b.b,a.c.add b.c,(a.d.add b.d).cg (by simp [mul_add]),(a.e.add b.e).cg (by simp [mul_add])⟩
lemma Jet.cm {i f g h} (a:Jet i f g h) (c:ℝ) : Jet i (c•f) (c•g) (c•h) :=
  ⟨a.a.cm c,a.b.cm c,a.c.cm c,(a.d.cm c).cg (by simp [mul_left_comm]),(a.e.cm c).cg (by simp [mul_left_comm])⟩
def DS : Submodule ℝ Fn where
  carrier := {f | Dec f}
  zero_mem' := Dec.zero
  add_mem' := Dec.add
  smul_mem' c _ h := Dec.cm h c
lemma dd (f:DS) : Dec f.1 := f.2
def RL : Submodule ℝ (DS×DS) where
  carrier := {p | ∃ g h:Fin 3→Fn,(∀ i,Jet i p.1.1 (g i) (h i)) ∧ ∀ x,x≠0 → p.2.1 x=‖x‖*(p.1.1 x-∑ i,h i x)/2}
  zero_mem' := ⟨0,0,fun i => ⟨fun _ _ => hasDerivAt_const _ _,fun _ _ => hasDerivAt_const _ _,Dec.zero,by simpa using Dec.zero,by simpa using Dec.zero⟩,by simp⟩
  add_mem' := fun ⟨g,h,a,b⟩ ⟨u,v,c,d⟩ => ⟨g+u,h+v,fun i => (a i).add (c i),fun x hx => by simp [b x hx,d x hx,sum_add_distrib]; /-> ⊢ ‖x‖ * (↑a✝.1 x - ∑ i, h i x) / 2 + ‖x‖ * (↑b✝.1 x - ∑ i, v i x) / 2 = ‖x‖ * (↑a✝.1 x + ↑b✝.1 x - (∑ i, h i x + ∑ i, v i x)) / 2 -/ ring⟩
  smul_mem' := fun c _ ⟨g,h,a,b⟩ => ⟨c•g,c•h,fun i => (a i).cm c,fun x hx => by simp [b x hx,← mul_sum]; /-> ⊢ c * (‖x‖ * (↑x✝¹.1 x - ∑ i, h i x) / 2) = ‖x‖ * (c * ↑x✝¹.1 x - c * ∑ i, h i x) / 2 -/ ring⟩
lemma Dec.l2 {f} (h:Dec f) : MemLp (fun x => f x/√‖x‖) 2 volume := by
  refine (memLp_two_iff_integrable_sq (h.1.aemeasurable.div (by fun_prop)).aestronglyMeasurable).2 ?_
  --> ⊢ Integrable (fun x => (f / fun x => √‖x‖) x ^ 2) volume
  simpa [div_pow,← sq] using (h.mul h).i1
abbrev HH := Lp ℝ 2 (volume:Measure Space)
def J : DS →ₗ[ℝ] HH where
  toFun f := (dd f).l2.toLp _
  map_add' f g := by rw [← MemLp.toLp_add]; congr 1; ext x; /-> x : Space  ⊢ ↑(f + g) x / √‖x‖ = ((fun x => ↑f x / √‖x‖) + fun x => ↑g x / √‖x‖) x -/ simp [add_div]
  map_smul' c f := by rw [← MemLp.toLp_const_smul]; congr 1; ext x; /-> x : Space  ⊢ ↑(c • f) x / √‖x‖ = ((RingHom.id ℝ) c • fun x => ↑f x / √‖x‖) x -/ simp [mul_div_assoc]
lemma in1 {f:Fn} (h:MemLp f 2 volume) (g:HH) : ⟪g,h.toLp f⟫=∫ x,g x*f x := by
  rw [L2.inner_def]; /-> ⊢ ∫ (a : Space), ⟪↑↑g a, ↑↑(MemLp.toLp f h) a⟫ = ∫ (x : Space), ↑↑g x * f x -/ exact integral_congr_ae (h.coeFn_toLp.mono fun x e => by simp [e,mul_comm])
lemma in2 {f g:Fn} (h:MemLp f 2 volume) (k:MemLp g 2 volume) : ⟪h.toLp f,k.toLp g⟫=∫ x,f x*g x := by
  rw [in1]; exact integral_congr_ae (h.coeFn_toLp.mono fun x e => by simp [e])
lemma JJ (f g:DS) : ⟪J f,J g⟫=∫ x,f.1 x*g.1 x/‖x‖ := by
  refine (in2 (dd f).l2 (dd g).l2).trans ?_; /-> ⊢ ∫ (x : Space), ↑f x / √‖x‖ * (↑g x / √‖x‖) = ∫ (x : Space), ↑f x * ↑g x / ‖x‖ -/ simp [div_mul_div_comm]
lemma Jform {f u l:DS} {g h v w:Fin 3→Fn} (a:∀ i,Jet i f.1 (g i) (h i)) (b:∀ i,Jet i u.1 (v i) (w i)) (e:∀ x,x≠0 → l.1 x=‖x‖*(u.1 x-∑ i,w i x)/2) :
    ⟪J f,J l⟫=((∫ x,f.1 x*u.1 x)+∑ i,∫ x,g i x*v i x)/2 := by
  have I := fun i => (a i).ibp (b i)
  --> I : ∀ (i : Fin 3), Integrable (fun x => ↑f x * w i x) volume ∧ ∫ (x : Space), ↑f x * w i x = -∫ (x : Space), g i x * v i x
  trans ∫ x,(f.1 x*u.1 x-∑ i,f.1 x*w i x)/2
  --> ⊢ ⟪J f, J l⟫ = ∫ (x : Space), (↑f x * ↑u x - ∑ i, ↑f x * w i x) / 2
  · rw [JJ]; refine integral_congr_ae (ae0.mono fun x hx => ?_); have := norm_pos_iff.2 hx
    --> x : Space;  hx : x ≠ 0;  this : 0 < ‖x‖
    --> ⊢ (fun x => ↑f x * ↑l x / ‖x‖) x = (fun x => (↑f x * ↑u x - ∑ i, ↑f x * w i x) / 2) x
    simp only [e x hx,← mul_sum]; /-> ⊢ ↑f x * (‖x‖ * (↑u x - ∑ i, w i x) / 2) / ‖x‖ = (↑f x * ↑u x - ↑f x * ∑ i, w i x) / 2 -/ fs
  --> ⊢ ∫ (x : Space), (↑f x * ↑u x - ∑ i, ↑f x * w i x) / 2 = …
  rw [integral_div,integral_sub ((dd f).mul (dd u)).i0 (integrable_finset_sum _ fun i _ => (I i).1),integral_finset_sum _ fun i _ => (I i).1]
  --> ⊢ ((∫ (a : Space), ↑f a * ↑u a) - ∑ i, ∫ (a : Space), ↑f a * w i a) / 2 = …
  simp [fun i => (I i).2]
lemma RLs {p q} (a:p∈RL) (b:q∈RL) : ⟪J p.1,J q.2⟫=⟪J q.1,J p.2⟫ := by
  obtain ⟨g,h,a,c⟩ := a; obtain ⟨u,v,b,d⟩ := b
  --> g h : Fin 3 → Space → ℝ;  a : ∀ (i : Fin 3), Jet i (↑p.1) (g i) (h i)
  --> c : ∀ (x : Space), x ≠ 0 → ↑p.2 x = ‖x‖ * (↑p.1 x - ∑ i, h i x) / 2;  u v : Fin 3 → Space → ℝ
  --> b : ∀ (i : Fin 3), Jet i (↑q.1) (u i) (v i)
  --> d : ∀ (x : Space), x ≠ 0 → ↑q.2 x = ‖x‖ * (↑q.1 x - ∑ i, v i x) / 2
  rw [Jform a b d,Jform b a c]; /-> ⊢ ((∫ (x : Space), ↑p.1 x * ↑q.1 x) + ∑ i, ∫ (x : Space), g i x * u i x) / 2 = ((∫ (x : Space), ↑q.1 x * ↑p.1 x) + ∑ i, ∫ (x : Space), u i x * g i x) / 2 -/ simp only [mul_comm]
lemma RLp {p} (a:p∈RL) : 0≤⟪J p.1,J p.2⟫ := by
  obtain ⟨g,h,a,c⟩ := a; rw [Jform a a c]; simp only [← sq]; /-> g h : Fin 3 → Space → ℝ;  a : ∀ (i : Fin 3), Jet i (↑p.1) (g i) (h i);  c : ∀ (x : Space), x ≠ 0 → ↑p.2 x = ‖x‖ * (↑p.1 x - ∑ i, h i x) / 2  ⊢ 0 ≤ ((∫ (x : Space), ↑p.1 x ^ 2) + ∑ x, ∫ (x_1 : Space), g x x_1 ^ 2) / 2 -/ positivity
lemma ladder {H:Type} [NormedAddCommGroup H] [InnerProductSpace ℝ H] [CompleteSpace H] (R:Submodule ℝ (H×H)) (V:ℕ→Submodule ℝ H) [∀ n,FiniteDimensional ℝ (V n)]
    (m:Monotone V) (z:V 0=⊥) (de:⊤≤(⨆ n,V n).topologicalClosure) (s:∀ p∈R,∀ q∈R,⟪p.1,q.2⟫=⟪q.1,p.2⟫) (po:∀ p∈R,0≤⟪p.1,p.2⟫)
    (t:∀ n,∀ v∈V (n+1),∃ w∈V n,(v,(n+1:ℝ)•v+w)∈R) (u l) (r:(u,l)∈R) (o:∀ v∈V 5,⟪u,v⟫=0) : 6*⟪u,u⟫≤⟪u,l⟫ := by
  have T := Submodule.starProjection_tendsto_self V m u de
  --> T : Tendsto (fun t => (V t).starProjection u) atTop (𝓝 u)
  obtain ⟨p,T,pm,pi⟩ : ∃ p:ℕ→H,Tendsto p atTop (𝓝 u) ∧ (∀ n,p n∈V n) ∧ ∀ n,∀ v∈V n,⟪p n,v⟫=⟪u,v⟫ :=
    ⟨_,T,fun n => (V n).starProjection_apply_mem u,fun n v h => by have := (V n).starProjection_inner_eq_zero u v h; rw [inner_sub_left] at this; /-> n : ℕ;  v : H;  h : v ∈ V n;  this : ⟪u, v⟫ - ⟪(V n).starProjection u, v⟫ = 0  ⊢ ⟪(V n).starProjection u, v⟫ = ⟪u, v⟫ -/ linarith⟩
  have inv (n) : ∀ v∈V n,∃ w∈V n,(v,w)∈R := by
    intro v h; cases n with
    --> v : H;  h : v ∈ V 0  ⊢ ∃ w ∈ V 0, (v, w) ∈ R
    | zero => simp [z] at h; /-> h : v = 0 -/ exact ⟨0,zero_mem _,by rw [h]; /-> ⊢ (0, 0) ∈ R -/ exact R.zero_mem⟩
    --> v : H;  h : v ∈ V (n + 1)  ⊢ ∃ w ∈ V (n + 1), (v, w) ∈ R
    | succ n => obtain ⟨w,a,b⟩ := t n v h; /-> w : H;  a : w ∈ V n;  b : (v, (↑n + 1) • v + w) ∈ R -/ exact ⟨_,add_mem (Submodule.smul_mem _ _ h) (m n.le_succ a),b⟩
  have k (n) : ∃ w∈V n,(p n,w)∈R ∧ 6*⟪u,p n⟫≤⟪u,w⟫ := by
    induction n with
    --> ⊢ ∃ w ∈ V 0, (p 0, w) ∈ R ∧ 6 * ⟪u, p 0⟫ ≤ ⟪u, w⟫
    | zero => have := pm 0; simp [z] at this; rw [this]; /-> this : p 0 = 0  ⊢ ∃ w ∈ V 0, (0, w) ∈ R ∧ 6 * ⟪u, 0⟫ ≤ ⟪u, w⟫ -/ exact ⟨0,zero_mem _,R.zero_mem,by simp⟩
    | succ n ih =>
      --> ih : ∃ w ∈ V n, (p n, w) ∈ R ∧ 6 * ⟪u, p n⟫ ≤ ⟪u, w⟫
      --> ⊢ ∃ w ∈ V (n + 1), (p (n + 1), w) ∈ R ∧ 6 * ⟪u, p (n + 1)⟫ ≤ ⟪u, w⟫
      obtain ⟨y,y1,y2,y3⟩ := ih
      --> y : H;  y1 : y ∈ V n;  y2 : (p n, y) ∈ R;  y3 : 6 * ⟪u, p n⟫ ≤ ⟪u, y⟫
      obtain ⟨d,e⟩ : ∃ d,d=p (n+1)-p n := ⟨_,rfl⟩
      have dm : d∈V (n+1) := e ▸ sub_mem (pm _) (m n.le_succ (pm _))
      have O (v) (h:v∈V n) : ⟪d,v⟫=0 := by rw [e,inner_sub_left,pi _ _ h,pi _ _ (m n.le_succ h),sub_self]
      have E : p (n+1)=d+p n := by simp [e]
      obtain ⟨w,a,b⟩ := t n d dm; obtain ⟨w',a',b'⟩ := inv n w a
      --> w : H;  a : w ∈ V n;  b : (d, (↑n + 1) • d + w) ∈ R;  w' : H;  a' : w' ∈ V n;  b' : (w, w') ∈ R
      have w0 := s _ b _ b'
      --> w0 : ⟪(d, (↑n + 1) • d + w).1, (w, w').2⟫ = ⟪(w, w').1, (d, (↑n + 1) • d + w).2⟫
      simp only [inner_add_right,inner_smul_right,real_inner_comm d w,O _ a,O _ a',mul_zero,zero_add] at w0
      --> w0 : 0 = ⟪w, w⟫
      rw [inner_self_eq_zero.1 w0.symm,add_zero] at b
      --> b : (d, (↑n + 1) • d) ∈ R
      refine ⟨(n+1:ℝ)•d+y,add_mem (Submodule.smul_mem _ _ dm) (m n.le_succ y1),E ▸ R.add_mem b y2,?_⟩
      --> ⊢ 6 * ⟪u, p (n + 1)⟫ ≤ ⟪u, (↑n + 1) • d + y⟫
      simp only [E,inner_add_right,inner_smul_right]
      --> ⊢ 6 * (⟪u, d⟫ + ⟪u, p n⟫) ≤ (↑n + 1) * ⟪u, d⟫ + ⟪u, y⟫
      by_cases h:n+1≤5
      --> h : n + 1 ≤ 5
      · rw [o d (m h dm)]; /-> ⊢ 6 * (0 + ⟪u, p n⟫) ≤ (↑n + 1) * 0 + ⟪u, y⟫ -/ linarith
      --> h : ¬n + 1 ≤ 5
      have : (5:ℝ)≤n := by norm_cast; /-> ⊢ 5 ≤ n -/ omega
      have : 0≤⟪u,d⟫ := by rw [← pi _ _ dm,E,inner_add_left,real_inner_comm d (p n),O _ (pm n)]; /-> ⊢ 0 ≤ ⟪d, d⟫ + 0 -/ simp
      nlinarith
  refine le_of_tendsto' ((tendsto_const_nhds.inner T).const_mul 6) fun n => ?_
  --> n : ℕ  ⊢ 6 * ⟪u, p n⟫ ≤ ⟪u, l⟫
  obtain ⟨w,a,b,c⟩ := k n
  --> w : H;  a : w ∈ V n;  b : (p n, w) ∈ R;  c : 6 * ⟪u, p n⟫ ≤ ⟪u, w⟫
  have x := po _ (sub_mem r b); have y := s _ r _ b
  --> x : 0 ≤ ⟪((u, l) - (p n, w)).1, ((u, l) - (p n, w)).2⟫
  --> y : ⟪(u, l).1, (p n, w).2⟫ = ⟪(p n, w).1, (u, l).2⟫
  simp [inner_sub_left,inner_sub_right] at x y; /-> y : ⟪u, w⟫ = ⟪p n, l⟫;  x : ⟪u, w⟫ ≤ ⟪u, l⟫ - ⟪p n, l⟫ + ⟪p n, w⟫ -/ linarith [pi n w a]
def rho (k:ℤ) (x:Space) := ‖x‖^k*exp (-‖x‖)
lemma Xup (a i x) : X (a+Pi.single i 1) x=x i*X a x := by
  fin_cases i <;> simp [X,Fin.prod_univ_three] <;> ring
lemma Xdn (a:Fin 3→ℕ) (i) (x:Space) : a i*(x i*X (a-Pi.single i 1) x)=a i*X a x := by
  by_cases h:a i=0; /-> h : a i = 0 -/ simp [h]
  --> h : ¬a i = 0
  rw [← Xup]; congr 2; ext j; by_cases e:j=i <;> simp [e]; /-> j : Fin 3;  e : j = i  ⊢ a i - 1 + 1 = a i -/ omega
lemma dup (a:Fin 3→ℕ) (i) : ∑ j,(a+Pi.single i 1:Fin 3→ℕ) j=∑ j,a j+1 := by simp [sum_add_distrib]
lemma ddn (a:Fin 3→ℕ) (i) : ∑ j,(a-Pi.single i 1:Fin 3→ℕ) j+min (a i) 1=∑ j,a j := by
  fin_cases i <;> simp [Fin.sum_univ_three] <;> omega
def mo (k:ℤ) (a:Fin 3→ℕ) : Fn := fun x => rho k x*X a x
def st (F:ℤ→(Fin 3→ℕ)→Fn) (i:Fin 3) (k:ℤ) (a:Fin 3→ℕ) : Fn := fun x => k*F (k-2) (a+Pi.single i 1) x+(-1)*F (k-1) (a+Pi.single i 1) x+a i*F k (a-Pi.single i 1) x
lemma dsq (x:Space) (i) : HasDerivAt (fun t:ℝ => ‖x+t•ee i‖^2) (2*x i) 0 :=
  (((hasDerivAt_id' (0:ℝ)).smul_const (ee i)).const_add x).norm_sq.congr_deriv (by simp [ee,EuclideanSpace.inner_single_right])
lemma dco (i j) : LD i (fun x => x j) fun _ => ee i j := fun x _ => (hasDerivAt_mul_const _).const_add _
lemma mo_d (i k a) : LD i (mo k a) (st mo i k a) := by
  intro x hx; have r := norm_ne_zero_iff.2 hx
  --> x : Space;  hx : x ≠ 0;  r : ‖x‖ ≠ 0  ⊢ HasDerivAt (fun t => mo k a (x + t • ee i)) (st mo i k a x) 0
  have n := (dsq x i).sqrt (by simpa)
  --> n : HasDerivAt (fun y => √(‖x + y • ee i‖ ^ 2)) (2 * x.ofLp i / (2 * √(‖x + 0 • ee i‖ ^ 2))) 0
  simp only [sqrt_sq (norm_nonneg _)] at n
  --> n : HasDerivAt (fun y => ‖x + y • ee i‖) (2 * x.ofLp i / (2 * ‖x + 0 • ee i‖)) 0
  have p := (hasDerivAt_zpow k ‖x‖ (.inl r)).comp_of_eq 0 n (by simp)
  --> p : HasDerivAt ((fun x => x ^ k) ∘ fun y => ‖x + y • ee i‖) (↑k * ‖x‖ ^ (k - 1) * (2 * x.ofLp i / (2 * ‖x + 0 • ee i‖))) 0
  have c := fun j => (dco i j x hx).fun_pow (a j)
  --> c : ∀ (j : Fin 3), HasDerivAt (fun i_1 => (fun x => x.ofLp j) (x + i_1 • ee i) ^ a j) (↑(a j) * (fun x => x.ofLp j) (x + 0 • ee i) ^ (a j - 1) * (fun x => (ee i).ofLp j) x) 0
  have q : HasDerivAt (fun t:ℝ => X a (x+t•ee i)) (a i*X (a-Pi.single i 1) x) 0 := by
    simp only [X,Fin.prod_univ_three]; refine (((c 0).mul (c 1)).mul (c 2)).congr_deriv ?_
    fin_cases i <;> simp [ee] <;> ring
  refine ((p.mul n.neg.exp).mul q).congr_deriv ?_
  --> ⊢ (↑k * ‖x‖ ^ (k - 1) * (2 * x.ofLp i / (2 * ‖x + 0 • ee i‖)) * rexp ((-fun y => ‖x + y • ee i‖) 0) + ((fun x => x ^ k) ∘ fun y => ‖x + y • ee i‖) 0 * (rexp ((-fun y => ‖x + y • ee i‖) 0) * -(2 * x.ofLp i / (2 * ‖x + 0 • ee i‖)))) * X a (x + 0 • ee i) + (((fun x => x ^ k) ∘ fun y => ‖x + y • ee i‖) * fun x_1 => rexp ((-fun y => ‖x + y • ee i‖) x_1)) 0 * (↑(a i) * X (a - Pi.single i 1) x) = st mo i k a x
  simp [st,mo,rho,Xup,zpow_sub₀ r]; /-> ⊢ (↑k * (‖x‖ ^ k / ‖x‖) * (2 * x.ofLp i / (2 * ‖x‖)) * rexp (-‖x‖) + -(‖x‖ ^ k * (rexp (-‖x‖) * (2 * x.ofLp i / (2 * ‖x‖))))) * X a x + ‖x‖ ^ k * rexp (-‖x‖) * (↑(a i) * X (a - Pi.single i 1) x) = ↑k * (‖x‖ ^ k / ‖x‖ ^ 2 * rexp (-‖x‖) * (x.ofLp i * X a x)) + -(‖x‖ ^ k / ‖x‖ * rexp (-‖x‖) * (x.ofLp i * X a x)) + ↑(a i) * (‖x‖ ^ k * rexp (-‖x‖) * X (a - Pi.single i 1) x) -/ fs
def Ds (j:ℕ) (F:ℤ→(Fin 3→ℕ)→Fn) := ∀ (k:ℤ) (a:Fin 3→ℕ),0≤k+j+(∑ i,a i:ℕ) → Dec fun x => ‖x‖^j*F k a x
lemma Ds0 (j) : Ds j mo := by
  intro k a h; obtain ⟨n,e⟩ := Int.eq_ofNat_of_zero_le h
  --> k : ℤ;  a : Fin 3 → ℕ;  h : 0 ≤ k + ↑j + ↑(∑ i, a i);  n : ℕ;  e : k + ↑j + ↑(∑ i, a i) = ↑n
  --> ⊢ Dec fun x => ‖x‖ ^ j * mo k a x
  refine (Dec.ex one_pos).le (Measurable.aestronglyMeasurable (by unfold mo rho; fun_prop)) 1 n fun x hx => ?_
  --> x : Space;  hx : x ≠ 0  ⊢ |‖x‖ ^ j * mo k a x| ≤ 1 * (‖x‖ ^ n * |rexp (-(1 * ‖x‖))|)
  have r := norm_pos_iff.2 hx
  --> r : 0 < ‖x‖
  rw [← zpow_natCast _ n,← e]; simp only [zpow_add₀ r.ne',zpow_natCast,mo,rho,abs_mul,abs_pow,abs_zpow,abs_norm,abs_exp,one_mul]
  --> ⊢ ‖x‖ ^ j * (‖x‖ ^ k * rexp (-‖x‖) * |X a x|) ≤ (‖x‖ ^ k * ‖x‖ ^ j * ‖x‖ ^ ∑ i, a i) * rexp (-‖x‖)
  grw [X_le]; apply le_of_eq; /-> ⊢ ‖x‖ ^ j * (‖x‖ ^ k * rexp (-‖x‖) * ‖x‖ ^ ∑ i, a i) = (‖x‖ ^ k * ‖x‖ ^ j * ‖x‖ ^ ∑ i, a i) * rexp (-‖x‖) -/ ring
lemma Dst {F:ℤ→(Fin 3→ℕ)→Fn} (j:ℕ) (i) (k:ℤ) (a:Fin 3→ℕ) (h:∀ (l:ℤ) (b:Fin 3→ℕ),k+(∑ i,a i:ℕ)≤l+(∑ i,b i:ℕ)+1 → Dec fun x => ‖x‖^j*F l b x) : Dec fun x => ‖x‖^j*st F i k a x := by
  have := dup a i; have := ddn a i
  --> this✝ : ∑ j, (a + Pi.single i 1) j = ∑ j, a j + 1
  --> this : ∑ j, (a - Pi.single i 1) j + min (a i) 1 = ∑ j, a j
  exact ((((h (k-2) (a+Pi.single i 1) (by omega)).cm k).sub (h (k-1) (a+Pi.single i 1) (by omega))).add ((h k (a-Pi.single i 1) (by omega)).cm (a i))).cg (by intros; unfold st; /-> x✝ : Space;  a✝ : x✝ ≠ 0  ⊢ ↑k * (‖x✝‖ ^ j * F (k - 2) (a + Pi.single i 1) x✝) - ‖x✝‖ ^ j * F (k - 1) (a + Pi.single i 1) x✝ + ↑(a i) * (‖x✝‖ ^ j * F k (a - Pi.single i 1) x✝) = ‖x✝‖ ^ j * (↑k * F (k - 2) (a + Pi.single i 1) x✝ + -1 * F (k - 1) (a + Pi.single i 1) x✝ + ↑(a i) * F k (a - Pi.single i 1) x✝) -/ ring)
def mm (k:ℕ) (a:Fin 3→ℕ) : DS := ⟨mo k a,(Ds0 0 k a (by omega)).cg (by simp)⟩
lemma mo_jet (i) (k:ℕ) (a) : Jet i (mo k a) (st mo i k a) (st (st mo i) i k a) :=
  ⟨mo_d _ _ _,(((mo_d _ _ _).cm _).add ((mo_d _ _ _).cm _)).add ((mo_d _ _ _).cm _),dd (mm k a),
  (Dst (F:=mo) 1 i k a fun l b h => Ds0 _ _ _ (by omega)).cg (by simp),Dst _ _ _ _ fun l b h => Dst _ _ _ _ fun m c h' => Ds0 _ _ _ (by omega)⟩
lemma mm_rel (k:ℕ) (a:Fin 3→ℕ) : (mm k a,((k+∑ i,a i:ℕ)+1:ℝ)•mm k a-((k*(k+1+2*∑ i,a i)/2:ℝ)•mm (k-1) a+∑ i,((a i*(a i-1):ℕ)/2:ℝ)•mm (k+1) (a-Pi.single i 1-Pi.single i 1)))∈RL := by
  refine ⟨_,_,fun i => mo_jet i k a,fun x hx => ?_⟩
  --> x : Space;  hx : x ≠ 0
  --> ⊢ ↑….2 x = ‖x‖ * (↑(mm k a, (↑(k + ∑ i, a i) + 1) • mm k a - ((↑k * (↑k + 1 + 2 * ↑(∑ i, a i)) / 2) • mm (k - 1) a + ∑ i, (↑(a i * (a i - 1)) / 2) • mm (k + 1) (a - Pi.single i 1 - Pi.single i 1))).1 x - ∑ i, st (st mo i) i (↑k) a x) / 2
  have r := norm_ne_zero_iff.2 hx
  --> r : ‖x‖ ≠ 0
  have e (i) : st (st mo i) i k a x=rho k x*(X a x*(x i^2*(k*(k-2)/‖x‖^4-(2*k-1)/‖x‖^3+1/‖x‖^2)+(k/‖x‖^2-1/‖x‖))+2*(k/‖x‖^2-1/‖x‖)*(a i*X a x)+(a i*(a i-1):ℕ)*X (a-Pi.single i 1-Pi.single i 1) x) := by
    have z : a+Pi.single i 1-Pi.single i 1=a := by ext j; /-> j : Fin 3  ⊢ (a + Pi.single i 1 - Pi.single i 1) j = a j -/ simp
    linear_combination (norm:=skip) (rho k x*(k/‖x‖^2-1/‖x‖))*Xdn a i x
    --> ⊢ st (st mo i) i (↑k) a x + rho (↑k) x * (↑k / ‖x‖ ^ 2 - 1 / ‖x‖) * (↑(a i) * X a x) - (… + rho (↑k) x * (↑k / ‖x‖ ^ 2 - 1 / ‖x‖) * (↑(a i) * (x.ofLp i * X (a - Pi.single i 1) x))) = 0
    simp [z,st,mo,rho,Xup,zpow_sub₀ r]; fs
  have s : x 0^2=‖x‖^2-x 1^2-x 2^2 := by linarith [n3 x]
  simp [e,Fin.sum_univ_three,mm,mo,rho,s,zpow_add₀ r]
  cases k <;> simp <;> fs
def IX (n:ℕ) : Finset (ℕ×(Fin 3→ℕ)) := (range 2 ×ˢ Fintype.piFinset fun _ => range n).filter fun p => p.1+∑ i,p.2 i<n
lemma mIX {n k a} : (k,a)∈IX n ↔ k<2 ∧ k+∑ i,a i<n := by
  simp [IX,Fin.forall_fin_succ,Fin.sum_univ_three]; /-> ⊢ k + (a 0 + a 1 + a 2) < n → k ≤ 1 → a 0 < n ∧ a 1 < n ∧ a 2 < n -/ omega
def VV (n) := Submodule.span ℝ ((fun p:ℕ×(Fin 3→ℕ) => J (mm p.1 p.2)) '' (IX n))
lemma mVV {n} : ∀ k a,k+∑ i,a i<n → J (mm k a)∈VV n
 | 0,a,h => Submodule.subset_span ⟨(0,a),mIX.2 ⟨by omega,h⟩,rfl⟩
 | 1,a,h => Submodule.subset_span ⟨(1,a),mIX.2 ⟨by omega,h⟩,rfl⟩
 | k+2,a,h => by
  --> ⊢ J (mm (k + 2) a) ∈ VV n
  have : mm (k+2) a=∑ i,mm k (a+Pi.single i 1+Pi.single i 1) := by
    ext x; simp only [Fin.sum_univ_three,Submodule.coe_add,Pi.add_apply,mm,mo,rho,zpow_natCast,Xup,pow_add,n3]; /-> x : Space  ⊢ ‖x‖ ^ k * (x.ofLp 0 ^ 2 + x.ofLp 1 ^ 2 + x.ofLp 2 ^ 2) * rexp (-‖x‖) * X a x = ‖x‖ ^ k * rexp (-‖x‖) * (x.ofLp 0 * (x.ofLp 0 * X a x)) + ‖x‖ ^ k * rexp (-‖x‖) * (x.ofLp 1 * (x.ofLp 1 * X a x)) + ‖x‖ ^ k * rexp (-‖x‖) * (x.ofLp 2 * (x.ofLp 2 * X a x)) -/ ring
  rw [this,map_sum]; /-> ⊢ ∑ x, J (mm k (a + Pi.single x 1 + Pi.single x 1)) ∈ VV n -/ exact sum_mem fun i _ => mVV k _ (by rw [dup,dup]; /-> i : Fin 3;  x✝ : i ∈ univ  ⊢ k + (∑ j, a j + 1 + 1) < n -/ omega)
lemma moments (g:Fn) (i:Integrable g) (I:Integrable fun x => g x*exp (‖x‖/2)) (h:∀ (y:Space) (n:ℕ),∫ x,g x*⟪x,y⟫^n=0) : g=ᵐ[volume] 0 := by
  let μ (g:Fn) : Measure Space := volume.withDensity fun x => ENNReal.ofReal (g x)
  have A (g:Fn) (i:Integrable g) (f:Fn) : Integrable f (μ g) ↔ Integrable fun x => max (g x) 0*f x := by have := integrable_withDensity_iff_integrable_smul₀ i.aemeasurable.real_toNNReal (g:=f); simp only [NNReal.smul_def,Real.coe_toNNReal',smul_eq_mul] at this; /-> this : Integrable f (volume.withDensity fun x => ↑(g x).toNNReal) ↔ Integrable (fun x => max (g x) 0 * f x) volume -/ exact this
  have B (g:Fn) (i:Integrable g) (f:Fn) : ∫ x,f x ∂μ g=∫ x,max (g x) 0*f x := by have := integral_withDensity_eq_integral_smul₀ i.aemeasurable.real_toNNReal f; simp only [NNReal.smul_def,Real.coe_toNNReal',smul_eq_mul] at this; /-> this : (∫ (x : Space), f x ∂volume.withDensity fun x => ↑(g x).toNNReal) = ∫ (x : Space), max (g x) 0 * f x ∂volume -/ exact this
  have : IsFiniteMeasure (μ g) := isFiniteMeasure_withDensity_ofReal i.2
  have : IsFiniteMeasure (μ (-g)) := isFiniteMeasure_withDensity_ofReal i.neg.2
  have E : μ g=μ (-g) := by
    apply Measure.ext_of_charFun; ext1 y
    --> y : Space  ⊢ charFun (μ g) y = charFun (μ (-g)) y
    let Y : Fn := fun x => ⟪x,y⟫
    obtain ⟨e,e0,e1⟩ := exists_pos_mul_lt (one_half_pos (α:=ℝ)) ‖y‖
    --> e : ℝ;  e0 : 0 < e;  e1 : ‖y‖ * e < 1 / 2
    have C (g:Fn) (i:Integrable g) (I:Integrable fun x => g x*exp (‖x‖/2)) : Set.Ioo (-e) e ⊆ interior (ProbabilityTheory.integrableExpSet Y (μ g)) := by
      refine interior_maximal (fun t ht => (A g i _).2 (I.mono ((i.1.sup aestronglyMeasurable_const).mul (by fun_prop)) (.of_forall fun x => ?_))) isOpen_Ioo
      --> t : ℝ;  ht : t ∈ Set.Ioo (-e) e;  x : Space
      --> ⊢ ‖max (g x) 0 * rexp (t * Y x)‖ ≤ ‖g x * rexp (‖x‖ / 2)‖
      simp only [norm_mul,norm_eq_abs,abs_exp]
      --> ⊢ |max (g x) 0| * rexp (t * Y x) ≤ |g x| * rexp (‖x‖ / 2)
      refine mul_le_mul (by rcases le_total (g x) 0 with h|h <;> simp [h]) (exp_le_exp.2 ((le_abs_self _).trans ?_)) (by positivity) (by positivity)
      --> ⊢ |t * Y x| ≤ ‖x‖ / 2
      simp only [Y]; grw [abs_mul,(abs_lt.2 ht).le,abs_real_inner_le_norm]; /-> ⊢ e * (‖x‖ * ‖y‖) ≤ ‖x‖ / 2 -/ nlinarith [norm_nonneg x]
    have c := C g i I; have d := C (-g) i.neg (by simpa using I)
    --> c : Set.Ioo (-e) e ⊆ interior (ProbabilityTheory.integrableExpSet Y (μ g))
    --> d : Set.Ioo (-e) e ⊆ interior (ProbabilityTheory.integrableExpSet Y (μ (-g)))
    have z : (0:ℂ).re∈Set.Ioo (-e) e := by simp [e0]
    have a : AnalyticOnNhd ℂ (ProbabilityTheory.complexMGF Y (μ g)) {z | z.re∈Set.Ioo (-e) e} := fun z h => ProbabilityTheory.analyticAt_complexMGF (c h)
    have b : AnalyticOnNhd ℂ (ProbabilityTheory.complexMGF Y (μ (-g))) {z | z.re∈Set.Ioo (-e) e} := fun z h => ProbabilityTheory.analyticAt_complexMGF (d h)
    have D (n) : iteratedDeriv n (ProbabilityTheory.complexMGF Y (μ g)) 0=iteratedDeriv n (ProbabilityTheory.complexMGF Y (μ (-g))) 0 := by
      rw [ProbabilityTheory.iteratedDeriv_complexMGF (c z),ProbabilityTheory.iteratedDeriv_complexMGF (d z)]
      --> ⊢ ∫ (x : Space), (fun ω => ↑(Y ω) ^ n * Complex.exp (0 * ↑(Y ω))) x ∂μ g = ∫ (x : Space), (fun ω => ↑(Y ω) ^ n * Complex.exp (0 * ↑(Y ω))) x ∂μ (-g)
      simp only [zero_mul,Complex.exp_zero,mul_one,← Complex.ofReal_pow,integral_complex_ofReal]; congr 1
      --> ⊢ ∫ (x : Space), Y x ^ n ∂μ g = ∫ (x : Space), Y x ^ n ∂μ (-g)
      rw [B _ i,B _ i.neg,← sub_eq_zero,← integral_sub ((A _ i _).1 (ProbabilityTheory.integrable_pow_of_mem_interior_integrableExpSet (c z) n)) ((A _ i.neg _).1 (ProbabilityTheory.integrable_pow_of_mem_interior_integrableExpSet (d z) n))]
      --> ⊢ ∫ (a : Space), max (g a) 0 * Y a ^ n - max ((-g) a) 0 * Y a ^ n = 0
      simpa [← sub_mul] using h y n
    have p := (a 0 z).hasFPowerSeriesAt.sub (b 0 z).hasFPowerSeriesAt
    --> p : HasFPowerSeriesAt (ProbabilityTheory.complexMGF Y (μ g) - ProbabilityTheory.complexMGF Y (μ (-g))) ((FormalMultilinearSeries.ofScalars ℂ fun n => iteratedDeriv n (ProbabilityTheory.complexMGF Y (μ g)) 0 / ↑n.factorial) - FormalMultilinearSeries.ofScalars ℂ fun n => iteratedDeriv n (ProbabilityTheory.complexMGF Y (μ (-g))) 0 / ↑n.factorial) 0
    simp only [D,sub_self] at p
    --> p : HasFPowerSeriesAt (ProbabilityTheory.complexMGF Y (μ g) - ProbabilityTheory.complexMGF Y (μ (-g))) 0 0
    have := a.eqOn_of_preconnected_of_eventuallyEq b ((convex_Ioo (-e) e).linear_preimage Complex.reLm).isPreconnected (z₀:=0) z (p.eventually_eq_zero.mono fun x h => sub_eq_zero.1 h) (x:=Complex.I) z
    --> this : ProbabilityTheory.complexMGF Y (μ g) Complex.I = ProbabilityTheory.complexMGF Y (μ (-g)) Complex.I
    simpa [charFun,ProbabilityTheory.complexMGF,mul_comm,Y] using this
  filter_upwards [(withDensity_eq_iff_of_sigmaFinite i.aemeasurable.ennreal_ofReal i.neg.aemeasurable.ennreal_ofReal).1 E] with x h
  --> x : Space;  h : ENNReal.ofReal (g x) = ENNReal.ofReal ((-g) x)  ⊢ g x = 0 x
  have := congrArg ENNReal.toReal h; simp only [ENNReal.toReal_ofReal',Pi.neg_apply] at this
  --> this : max (g x) 0 = max (-g x) 0
  simpa using sub_eq_zero.2 this
lemma VVd : ⊤≤(⨆ n,VV n).topologicalClosure := by
  rw [top_le_iff,Submodule.topologicalClosure_eq_top_iff,Submodule.eq_bot_iff]; intro f h
  --> f : ↥HH;  h : f ∈ (⨆ n, VV n)ᗮ  ⊢ f = 0
  let g : Fn := fun x => f x*(exp (-‖x‖)/√‖x‖)
  have I {u} (h:Dec u) : Integrable fun x => f x*(u x/√‖x‖) := (Lp.memLp f).integrable_mul h.l2
  have k (y:Space) (n:ℕ) : ∀ a,Integrable (fun x => g x*⟪x,y⟫^n*X a x) ∧ ∫ x,g x*⟪x,y⟫^n*X a x=0 := by
    induction n with
    | zero =>
      --> ⊢ ∀ (a : Fin 3 → ℕ), Integrable (fun x => g x * ⟪x, y⟫ ^ 0 * X a x) volume ∧ ∫ (x : Space), g x * ⟪x, y⟫ ^ 0 * X a x = 0
      intro a
      --> a : Fin 3 → ℕ
      have e (x) : g x*⟪x,y⟫^0*X a x=f x*((mm 0 a).1 x/√‖x‖) := by simp [g,mm,mo,rho]; /-> ⊢ ↑↑f x * (rexp (-‖x‖) / √‖x‖) * X a x = ↑↑f x * (rexp (-‖x‖) * X a x / √‖x‖) -/ ring
      simp only [e]
      --> ⊢ Integrable (fun x => ↑↑f x * (↑(mm 0 a) x / √‖x‖)) volume ∧ ∫ (x : Space), ↑↑f x * (↑(mm 0 a) x / √‖x‖) = 0
      exact ⟨I (dd _),(in1 (dd _).l2 f).symm.trans ((Submodule.mem_orthogonal' _ _).1 h _ (Submodule.mem_iSup_of_mem _ (mVV 0 a (Nat.lt_succ_self _))))⟩
    | succ n ih =>
      --> ih : ∀ (a : Fin 3 → ℕ), Integrable (fun x => g x * ⟪x, y⟫ ^ n * X a x) volume ∧ ∫ (x : Space), g x * ⟪x, y⟫ ^ n * X a x = 0
      --> ⊢ ∀ (a : Fin 3 → ℕ), Integrable (fun x => g x * ⟪x, y⟫ ^ (n + 1) * X a x) volume ∧ ∫ (x : Space), g x * ⟪x, y⟫ ^ (n + 1) * X a x = 0
      intro a
      --> a : Fin 3 → ℕ
      have e (x) : g x*⟪x,y⟫^(n+1)*X a x=∑ i,y i*(g x*⟪x,y⟫^n*X (a+Pi.single i 1) x) := by
        simp only [pow_succ,Xup,Fin.sum_univ_three,i3]; ring
      simp only [e]
      --> ⊢ Integrable (fun x => ∑ x_1, y.ofLp x_1 * (g x * ⟪x, y⟫ ^ n * X (a + Pi.single x_1 1) x)) volume ∧ ∫ (x : Space), ∑ x_1, y.ofLp x_1 * (g x * ⟪x, y⟫ ^ n * X (a + Pi.single x_1 1) x) = 0
      refine ⟨integrable_finset_sum _ fun i _ => (ih _).1.const_mul _,?_⟩
      --> ⊢ ∫ (x : Space), ∑ x_1, y.ofLp x_1 * (g x * ⟪x, y⟫ ^ n * X (a + Pi.single x_1 1) x) = 0
      rw [integral_finset_sum _ fun i _ => (ih _).1.const_mul _]; /-> ⊢ ∑ i, ∫ (a_1 : Space), y.ofLp i * (g a_1 * ⟪a_1, y⟫ ^ n * X (a + Pi.single i 1) a_1) ∂volume = 0 -/ simp [integral_const_mul,fun a => (ih a).2]
  have := moments g (by simpa [g] using I (Dec.ex one_pos)) ((I (Dec.ex one_half_pos)).congr (.of_forall fun x => by
    --> x : Space  ⊢ (fun x => ↑↑f x * (rexp (-(1 / 2 * ‖x‖)) / √‖x‖)) x = (fun x => g x * rexp (‖x‖ / 2)) x
    simp only [g]; rw [show -(1/2*‖x‖)= -‖x‖+‖x‖/2 by ring,exp_add]; ring)) fun y n => by simpa [X] using (k y n 0).2
  --> this : g =ᵐ[volume] 0
  rw [Lp.eq_zero_iff_ae_eq_zero]; filter_upwards [this,ae0] with x a b
  --> x : Space;  a : g x = 0 x;  b : x ≠ 0  ⊢ ↑↑f x = 0 x
  simpa [g,b] using a
lemma hyd : ∃ v:Fin 55→HH,∀ p∈RL,(∀ i,⟪J p.1,v i⟫=0) → 6*⟪J p.1,J p.1⟫≤⟪J p.1,J p.2⟫ := by
  have e := (IX 5).equivFinOfCardEq (n:=55) (by decide +kernel)
  --> e : ↥(IX 5) ≃ Fin 55
  refine ⟨fun i => J (mm (e.symm i).1.1 (e.symm i).1.2),fun p hp o => ?_⟩
  --> p : ↥DS × ↥DS;  hp : p ∈ RL
  --> o : ∀ (i : Fin 55), ⟪J p.1, (fun i => J (mm (↑(e.symm i)).1 (↑(e.symm i)).2)) i⟫ = 0
  have (n:ℕ) : FiniteDimensional ℝ (VV n) := FiniteDimensional.span_of_finite ℝ ((IX n).finite_toSet.image _)
  refine ladder (RL.map (J.prodMap J)) VV ?_ (by simp [VV,IX]) VVd ?_ ?_ ?_ _ _ ⟨p,hp,rfl⟩ ?_
  --> ⊢ Monotone VV
  · intro n m h; apply Submodule.span_le.2; rintro _ ⟨⟨k,a⟩,b,rfl⟩; /-> n m : ℕ;  h : n ≤ m;  k : ℕ;  a : Fin 3 → ℕ;  b : (k, a) ∈ ↑(IX n)  ⊢ (fun p => J (mm p.1 p.2)) (k, a) ∈ ↑(VV m) -/ exact mVV _ _ ((mIX.1 b).2.trans_le h)
  --> ⊢ ∀ p ∈ Submodule.map (J.prodMap J) RL, ∀ q ∈ Submodule.map (J.prodMap J) RL, ⟪p.1, q.2⟫ = ⟪q.1, p.2⟫
  · rintro _ ⟨p,a,rfl⟩ _ ⟨q,b,rfl⟩; /-> hp : p✝ ∈ RL;  o : ∀ (i : Fin 55), ⟪J p✝.1, (fun i => J (mm (↑(e.symm i)).1 (↑(e.symm i)).2)) i⟫ = 0;  a : p ∈ ↑RL;  q : ↥DS × ↥DS;  b : q ∈ ↑RL  ⊢ ⟪((J.prodMap J) p).1, ((J.prodMap J) q).2⟫ = ⟪((J.prodMap J) q).1, ((J.prodMap J) p).2⟫ -/ exact RLs a b
  --> ⊢ ∀ p ∈ Submodule.map (J.prodMap J) RL, 0 ≤ ⟪p.1, p.2⟫
  · rintro _ ⟨p,a,rfl⟩; /-> hp : p✝ ∈ RL;  o : ∀ (i : Fin 55), ⟪J p✝.1, (fun i => J (mm (↑(e.symm i)).1 (↑(e.symm i)).2)) i⟫ = 0;  a : p ∈ ↑RL  ⊢ 0 ≤ ⟪((J.prodMap J) p).1, ((J.prodMap J) p).2⟫ -/ exact RLp a
  --> ⊢ ∀ (n : ℕ), ∀ v ∈ VV (n + 1), ∃ w ∈ VV n, (v, (↑n + 1) • v + w) ∈ Submodule.map (J.prodMap J) RL
  · intro n v h
    --> n : ℕ;  v : ↥HH;  h : v ∈ VV (n + 1)
    induction h using Submodule.span_induction with
    --> ⊢ ∃ w ∈ VV n, (0, (↑n + 1) • 0 + w) ∈ Submodule.map (J.prodMap J) RL
    | zero => exact ⟨0,zero_mem _,0,zero_mem _,by simp⟩
    | add x y _ _ a b =>
      --> x y : ↥HH;  hx✝ : x ∈ Submodule.span ℝ ((fun p => J (mm p.1 p.2)) '' ↑(IX (n + 1)))
      --> hy✝ : y ∈ Submodule.span ℝ ((fun p => J (mm p.1 p.2)) '' ↑(IX (n + 1)))
      --> a : ∃ w ∈ VV n, (x, (↑n + 1) • x + w) ∈ Submodule.map (J.prodMap J) RL
      --> b : ∃ w ∈ VV n, (y, (↑n + 1) • y + w) ∈ Submodule.map (J.prodMap J) RL
      --> ⊢ ∃ w ∈ VV n, (x + y, (↑n + 1) • (x + y) + w) ∈ Submodule.map (J.prodMap J) RL
      obtain ⟨u,a,c⟩ := a; obtain ⟨v,b,d⟩ := b
      --> u : ↥HH;  a : u ∈ VV n;  c : (x, (↑n + 1) • x + u) ∈ Submodule.map (J.prodMap J) RL;  b : v ∈ VV n
      --> d : (y, (↑n + 1) • y + v) ∈ Submodule.map (J.prodMap J) RL
      exact ⟨u+v,add_mem a b,by rw [smul_add,add_add_add_comm]; /-> ⊢ (x + y, (↑n + 1) • x + u + ((↑n + 1) • y + v)) ∈ Submodule.map (J.prodMap J) RL -/ exact add_mem c d⟩
    | smul r x _ a =>
      --> r : ℝ;  x : ↥HH;  hx✝ : x ∈ Submodule.span ℝ ((fun p => J (mm p.1 p.2)) '' ↑(IX (n + 1)))
      --> a : ∃ w ∈ VV n, (x, (↑n + 1) • x + w) ∈ Submodule.map (J.prodMap J) RL
      --> ⊢ ∃ w ∈ VV n, (r • x, (↑n + 1) • r • x + w) ∈ Submodule.map (J.prodMap J) RL
      obtain ⟨u,a,c⟩ := a
      --> u : ↥HH;  a : u ∈ VV n;  c : (x, (↑n + 1) • x + u) ∈ Submodule.map (J.prodMap J) RL
      exact ⟨r•u,Submodule.smul_mem _ _ a,by rw [smul_comm,← smul_add]; /-> ⊢ (r • x, r • ((↑n + 1) • x + u)) ∈ Submodule.map (J.prodMap J) RL -/ exact Submodule.smul_mem _ r c⟩
    | mem x h =>
      --> x : ↥HH;  h : x ∈ (fun p => J (mm p.1 p.2)) '' ↑(IX (n + 1))
      --> ⊢ ∃ w ∈ VV n, (x, (↑n + 1) • x + w) ∈ Submodule.map (J.prodMap J) RL
      obtain ⟨⟨k,a⟩,b,rfl⟩ := h; have b := (mIX.1 b).2
      --> k : ℕ;  a : Fin 3 → ℕ;  b✝ : (k, a) ∈ ↑(IX (n + 1));  b : k + ∑ i, a i < n + 1
      --> ⊢ ∃ w ∈ VV n, ((fun p => J (mm p.1 p.2)) (k, a), (↑n + 1) • (fun p => J (mm p.1 p.2)) (k, a) + w) ∈ Submodule.map (J.prodMap J) RL
      have key (w:DS) (r:(mm k a,((k+∑ i,a i:ℕ)+1:ℝ)•mm k a-w)∈RL) (h:J w∈VV n) : ∃ w∈VV n,(J (mm k a),(n+1:ℝ)•J (mm k a)+w)∈RL.map (J.prodMap J) := by
        refine ⟨((k+∑ i,a i:ℕ)-n:ℝ)•J (mm k a)-J w,sub_mem ?_ h,_,r,Prod.ext rfl ?_⟩
        --> ⊢ (↑(k + ∑ i, a i) - ↑n) • J (mm k a) ∈ VV n
        · by_cases q:k+∑ i,a i=n; rw [q]; /-> q : k + ∑ i, a i = n  ⊢ (↑n - ↑n) • J (mm k a) ∈ VV n -/ simp
          --> q : ¬k + ∑ i, a i = n
          exact Submodule.smul_mem _ _ (mVV _ _ (by omega))
        --> ⊢ ((J.prodMap J) (mm k a, (↑(k + ∑ i, a i) + 1) • mm k a - w)).2 = (J (mm k a), (↑n + 1) • J (mm k a) + ((↑(k + ∑ i, a i) - ↑n) • J (mm k a) - J w)).2
        · simp only [LinearMap.prodMap_apply,map_sub,map_smul]; /-> ⊢ (↑(k + ∑ i, a i) + 1) • J (mm k a) - J w = (↑n + 1) • J (mm k a) + ((↑(k + ∑ i, a i) - ↑n) • J (mm k a) - J w) -/ module
      apply key _ (mm_rel k a); simp only [map_add,map_sum,map_smul]
      --> ⊢ (↑k * (↑k + 1 + 2 * ↑(∑ i, a i)) / 2) • J (mm (k - 1) a) + ∑ x, (↑(a x * (a x - 1)) / 2) • J (mm (k + 1) (a - Pi.single x 1 - Pi.single x 1)) ∈ VV n
      refine add_mem ?_ (sum_mem fun i _ => ?_)
      --> ⊢ (↑k * (↑k + 1 + 2 * ↑(∑ i, a i)) / 2) • J (mm (k - 1) a) ∈ VV n
      · by_cases q:k=0; /-> q : k = 0 -/ simp [q]
        --> q : ¬k = 0
        exact Submodule.smul_mem _ _ (mVV _ _ (by omega))
      --> i : Fin 3;  x✝ : i ∈ univ
      --> ⊢ (↑(a i * (a i - 1)) / 2) • J (mm (k + 1) (a - Pi.single i 1 - Pi.single i 1)) ∈ VV n
      · by_cases q:a i-1=0; /-> q : a i - 1 = 0 -/ simp [q]
        --> q : ¬a i - 1 = 0
        have := ddn a i; have := ddn (a-Pi.single i 1) i; have : (a-Pi.single i 1:Fin 3→ℕ) i=a i-1 := by simp
        exact Submodule.smul_mem _ _ (mVV _ _ (by omega))
  --> ⊢ ∀ v ∈ VV 5, ⟪J p.1, v⟫ = 0
  · change VV 5 ≤ LinearMap.ker (innerₗ HH (J p.1))
    apply Submodule.span_le.2; rintro _ ⟨q,b,rfl⟩; /-> q : ℕ × (Fin 3 → ℕ);  b : q ∈ ↑(IX 5)  ⊢ (fun p => J (mm p.1 p.2)) q ∈ ↑((innerₗ ↥HH) (J p.1)).ker -/ simpa using o (e ⟨q,b⟩)

end Z
end
noncomputable section namespace Z open MeasureTheory Numerics Finset Filter Topology open Real hiding sqrt open scoped RealInnerProductSpace set_option maxHeartbeats 400000 set_option maxRecDepth 10000
lemma Dec.m2 {f} (h:Dec f) : MemLp f 2 volume := (memLp_two_iff_integrable_sq h.1).2 (by simpa [sq] using (h.mul h).i0)
lemma Dec.r2 {f} (h:Dec f) : MemLp (fun x => f x/‖x‖) 2 volume := by
  refine (memLp_two_iff_integrable_sq h.i1.1).2 ?_
  --> ⊢ Integrable (fun x => (f x / ‖x‖) ^ 2) volume
  simpa [div_pow,← sq] using (h.mul h).i2
def L0 : DS →ₗ[ℝ] HH where
  toFun f := (dd f).m2.toLp _
  map_add' _ _ := rfl
  map_smul' _ _ := rfl
def Lr (f:DS) : HH := (dd f).r2.toLp _
lemma L00 (f g) : ⟪L0 f,L0 g⟫=∫ x,f.1 x*g.1 x := in2 (dd f).m2 (dd g).m2
lemma L0r (f g) : ⟪L0 f,Lr g⟫=∫ x,f.1 x*g.1 x/‖x‖ := (in2 (dd f).m2 (dd g).r2).trans (by simp [mul_div_assoc])
lemma Lrr (f g) : ⟪Lr f,Lr g⟫=∫ x,f.1 x*g.1 x/‖x‖^2 := (in2 (dd f).r2 (dd g).r2).trans (by simp [div_mul_div_comm,sq])
lemma Lsym (f g) : ⟪Lr f,L0 g⟫=⟪L0 f,Lr g⟫ := by rw [real_inner_comm,L0r,L0r]; /-> ⊢ ∫ (x : Space), ↑g x * ↑f x / ‖x‖ = ∫ (x : Space), ↑f x * ↑g x / ‖x‖ -/ simp only [mul_comm]
def cen (i:ℕ) : Space := WithLp.toLp 2 fun k => ce i k
def nuc (i:ℕ) : Space := WithLp.toLp 2 fun k => nu i k
lemma exP (i) : 0<ex i := lt_max_of_lt_right (by norm_num)
def gd (i:ℕ) (A:Space) : DS := ⟨G (ex i) A,decG (exP i) A⟩
def td (i:ℕ) (A:Space) : DS := ⟨TG (ex i) A,(decG (exP i) A).q _ _ _⟩
def gp (i:ℕ) := gd i (cen i)
lemma dot_eq (n i j) : dot n i j=⟪cen i-nuc n,cen j-nuc n⟫ := by rw [i3]; /-> ⊢ dot n i j = (cen i - nuc n).ofLp 0 * (cen j - nuc n).ofLp 0 + (cen i - nuc n).ofLp 1 * (cen j - nuc n).ofLp 1 + (cen i - nuc n).ofLp 2 * (cen j - nuc n).ofLp 2 -/ simp [dot,sum_range_succ,cen,nuc]
def mv (g:ℕ) : Space →ₗ[ℝ] Space := Matrix.toEuclideanLin (Matrix.of fun i j:Fin 3 => ms g i j/3)
lemma mv_ap (g x i) : mv g x i=(ms g i 0*x 0+ms g i 1*x 1+ms g i 2*x 2)/3 := by
  change ∑ j:Fin 3,ms g i j/3*x j=_; simp [Fin.sum_univ_three]; /-> ⊢ ms g (↑i) 0 / 3 * x.ofLp 0 + ms g (↑i) 1 / 3 * x.ofLp 1 + ms g (↑i) 2 / 3 * x.ofLp 2 = … -/ ring
lemma iso (hF:Facts) (g) (h:g<10) : ∃ e:Space≃ₗᵢ[ℝ]Space,∀ x,e x=mv g x := by
  refine ⟨((mv g).isometryOfInner fun x y => ?_).toLinearIsometryEquiv rfl,fun _ => rfl⟩
  --> x y : Space  ⊢ ⟪(mv g) x, (mv g) y⟫ = ⟪x, y⟫
  trans ∑ i:Fin 3,∑ j:Fin 3,x i*y j*(∑ k ∈ Finset.range (3), ms g k i*ms g k j)/9
  --> ⊢ ⟪(mv g) x, (mv g) y⟫ = ∑ i, ∑ j, (x.ofLp i * y.ofLp j * ∑ k ∈ range 3, ms g k ↑i * ms g k ↑j) / 9
  · simp [i3,mv_ap,Fin.sum_univ_three,sum_range_succ]; ring
  --> ⊢ ∑ i, ∑ j, (x.ofLp i * y.ofLp j * ∑ k ∈ range 3, ms g k ↑i * ms g k ↑j) / 9 = ⟪x, y⟫
  simp only [fun i j:Fin 3 => hF.1 g h i i.2 j j.2]; /-> ⊢ ∑ x_1, ∑ x_2, x.ofLp x_1 * y.ofLp x_2 * (9 * dl ↑x_1 ↑x_2) / 9 = ⟪x, y⟫ -/ simp [i3,Fin.sum_univ_three,dl]
lemma mv_cen {g a b} (h:∀ i<3,3*ce b i=∑ j ∈ Finset.range (3), ms g i j*ce a j) : mv g (cen a)=cen b := by
  ext i; have := h i i.2; simp [mv_ap,cen,sum_range_succ] at this ⊢; /-> i : Fin 3;  this : 3 * ce b ↑i = ms g (↑i) 0 * ce a 0 + ms g (↑i) 1 * ce a 1 + ms g (↑i) 2 * ce a 2  ⊢ (ms g (↑i) 0 * ce a 0 + ms g (↑i) 1 * ce a 1 + ms g (↑i) 2 * ce a 2) / 3 = ce b ↑i -/ linarith
lemma G_d (a A i x) : HasDerivAt (fun t:ℝ => G a A (x+t•ee i)) (-2*a*(x i-A i)*G a A x) 0 := by
  simp only [G,add_sub_right_comm]; refine ((dsq (x-A) i).const_mul (-a)).exp.congr_deriv ?_; simp; /-> ⊢ rexp (-(a * ‖x - A‖ ^ 2)) * (a * (2 * (x.ofLp i - A.ofLp i))) = 2 * a * (x.ofLp i - A.ofLp i) * rexp (-(a * ‖x - A‖ ^ 2)) -/ ring
lemma Dec.sq {f} (h:Dec f) : Dec fun x => ‖x‖^2*f x := h.r.r.cg (by intros;/-> x✝ : Space;  a✝ : x✝ ≠ 0  ⊢ ‖x✝‖ * (‖x✝‖ * f x✝) = ‖x✝‖ ^ 2 * f x✝ -/ ring)
lemma Dec.lin {f} (h:Dec f) (a b:ℝ) (i) : Dec fun x => a*(x i-b)*f x :=
  ((h.q (-b) (ee i) 0).cm a).cg (by intros; simp [Qd,ee,EuclideanSpace.inner_single_left]; /-> x✝ : Space;  a✝ : x✝ ≠ 0  ⊢ a * ((-b + x✝.ofLp i) * f x✝) = a * (x✝.ofLp i - b) * f x✝ -/ ring)
lemma G_jet {a:ℝ} (h:0<a) (A i) : Jet i (G a A) (fun x => -2*a*(x i-A i)*G a A x) (fun x => -2*a*G a A x+ -2*a*(x i-A i)*(-2*a*(x i-A i)*G a A x)) := by
  have d := decG h A; have l : LD i (G a A) _ := fun x _ => G_d a A i x
  --> d : Dec (G a A);  l : LD i (G a A) fun x => -2 * a * (x.ofLp i - A.ofLp i) * G a A x
  exact ⟨l,LD.mul (fun x hx => (((dco i i x hx).sub_const (A i)).const_mul (-2*a)).congr_deriv (by simp [ee])) l,d,(d.lin _ _ _).r,((d.cm _).add ((d.lin _ _ _).lin _ _ _)).sq⟩
def lft (f t:DS) : DS×DS := (f,⟨_,((dd t).add ((dd f).cm (1/2))).r⟩)
lemma lft_in (u f t) : ⟪J u,J (lft f t).2⟫=⟪L0 u,L0 (t+(1/2:ℝ)•f)⟫ := by
  rw [JJ,L00]; refine integral_congr_ae (ae0.mono fun x hx => ?_); have := norm_pos_iff.2 hx; simp [lft]; /-> x : Space;  hx : x ≠ 0;  this : 0 < ‖x‖  ⊢ ↑u x * (‖x‖ * (↑t x + 2⁻¹ * ↑f x)) / ‖x‖ = ↑u x * (↑t x + 2⁻¹ * ↑f x) -/ fs
lemma TG_eq (a A x) : TG a A x= -(∑ i,(-2*a*G a A x+ -2*a*(x i-A i)*(-2*a*(x i-A i)*G a A x)))/2 := by
  simp only [TG,Qd,Fin.sum_univ_three]; co; ring
def gR (i:ℕ) (A:Space) : RL := ⟨lft (gd i A) (td i A),_,_,G_jet (exP i) A,fun x _ => by simp only [lft,gd,td,TG_eq]; /-> ⊢ ‖x‖ * ((-∑ x_1, (-2 * ex i * G (ex i) A x + -2 * ex i * (x.ofLp x_1 - A.ofLp x_1) * (-2 * ex i * (x.ofLp x_1 - A.ofLp x_1) * G (ex i) A x))) / 2 + 1 / 2 * G (ex i) A x) = ‖x‖ * (G (ex i) A x - ∑ x_1, (-2 * ex i * G (ex i) A x + -2 * ex i * (x.ofLp x_1 - A.ofLp x_1) * (-2 * ex i * (x.ofLp x_1 - A.ofLp x_1) * G (ex i) A x))) / 2 -/ ring⟩
def aF : LinearMap.BilinForm ℝ RL := LinearMap.mk₂ ℝ (fun p q => ⟪J p.1.1,J q.1.2⟫-6*⟪J p.1.1,J q.1.1⟫)
  (by intros; simp [inner_add_left]; ring) (by intros; simp [inner_smul_left]; ring) (by intros; simp [inner_add_right]; ring) (by intros; simp [inner_smul_right]; /-> c✝ : ℝ;  m✝ n✝ : ↥RL  ⊢ c✝ * ⟪J (↑m✝).1, J (↑n✝).2⟫ - 6 * (c✝ * ⟪J (↑m✝).1, J (↑n✝).1⟫) = c✝ * (⟪J (↑m✝).1, J (↑n✝).2⟫ - 6 * ⟪J (↑m✝).1, J (↑n✝).1⟫) -/ ring)
lemma aFs (p q) : aF p q=aF q p := by simp only [aF,LinearMap.mk₂_apply,RLs p.2 q.2,real_inner_comm (J p.1.1)]
def gA (i:ℕ) (A:Space) : HH := L0 (td i A+(1/2:ℝ)•gd i A)-(6:ℝ)•Lr (gd i A)
lemma aFg (p i A) : aF p (gR i A)=⟪L0 p.1.1,gA i A⟫ := by
  simp only [aF,LinearMap.mk₂_apply,gR,lft_in,gA,inner_sub_right,inner_smul_right,L0r]; rw [JJ]; /-> ⊢ ⟪L0 (↑p).1, L0 (td i A + (1 / 2) • gd i A)⟫ - 6 * ∫ (x : Space), ↑(↑p).1 x * ↑(lft (gd i A) (td i A)).1 x / ‖x‖ = ⟪L0 (↑p).1, L0 (td i A + (1 / 2) • gd i A)⟫ - 6 * ∫ (x : Space), ↑(↑p).1 x * ↑(gd i A) x / ‖x‖ -/ rfl
section
variable {V:Type} [AddCommGroup V] [Module ℝ V] (B:LinearMap.BilinForm ℝ V)
lemma bR (x) (s:Finset ℕ) (c:ℕ→ℝ) (y:ℕ→V) : B x (∑ i∈s,c i•y i)=∑ i∈s,c i*B x (y i) := by simp
lemma bL (x) (s:Finset ℕ) (c:ℕ→ℝ) (y:ℕ→V) : B (∑ i∈s,c i•y i) x=∑ i∈s,c i*B (y i) x := by simp
lemma dsum {n a} (h:a∈range n) (f:ℕ→ℝ) : ∑ b ∈ Finset.range (n), dl a b*f b=f a := by simp only [dl]; simp [mem_range.1 h]
lemma qdl (n) (x:ℕ→ℝ) : ∑ i ∈ Finset.range (n), ∑ j ∈ Finset.range (n), x i*dl i j*x j=∑ i ∈ Finset.range (n), x i^2 := by
  refine Finset.sum_congr rfl fun i hi => ?_; simp only [mul_assoc,← mul_sum,dsum hi,sq]
lemma bQ (n) (c:ℕ→ℝ) (y:ℕ→V) : B (∑ i ∈ Finset.range (n), c i•y i) (∑ i ∈ Finset.range (n), c i•y i)=∑ i ∈ Finset.range (n), ∑ j ∈ Finset.range (n), c i*B (y i) (y j)*c j := by
  rw [bL]; simp only [bR,mul_sum]; refine Finset.sum_congr rfl fun i hi => Finset.sum_congr rfl fun j hj => ?_; /-> i : ℕ;  hi : i ∈ range n;  j : ℕ;  hj : j ∈ range n  ⊢ c i * (c j * (B (y i)) (y j)) = c i * (B (y i)) (y j) * c j -/ ring
lemma index (n) (s:∀ x y,B x y=B y x) (l:V→ₗ[ℝ]Fin n→ℝ) (p:∀ x,l x=0 → 0≤B x x) (z:ℕ→V) (h:psd n fun i j => -B (z i) (z j)-dl i j) (w) : 0≤B w w+∑ k ∈ Finset.range (n), B w (z k)^2 := by
  let T := Fintype.linearCombination ℝ fun i:Fin n => z i
  have N (t) : B (T t) (T t)≤ -∑ i,t i^2 := by
    have := h fun i => if h:i<n then t ⟨i,h⟩ else 0
    --> this : 0 ≤ ∑ i ∈ range n, ∑ j ∈ range n, (if h : i < n then t ⟨i, h⟩ else 0) * (fun i j => -(B (z i)) (z j) - dl i j) i j * if h : j < n then t ⟨j, h⟩ else 0
    simp only [mul_sub,sub_mul,sum_sub_distrib,qdl,mul_neg,neg_mul,sum_neg_distrib,← bQ] at this
    --> this : 0 ≤ -(B (∑ i ∈ range n, (if h : i < n then t ⟨i, h⟩ else 0) • z i)) (∑ i ∈ range n, (if h : i < n then t ⟨i, h⟩ else 0) • z i) - ∑ i ∈ range n, (if h : i < n then t ⟨i, h⟩ else 0) ^ 2
    simp only [sum_range,Fin.is_lt,dite_true,Fin.eta] at this
    --> this : 0 ≤ -(B (∑ x, t x • z ↑x)) (∑ x, t x • z ↑x) - ∑ x, t x ^ 2
    simp only [T,Fintype.linearCombination_apply]; /-> ⊢ (B (∑ i, t i • z ↑i)) (∑ i, t i • z ↑i) ≤ -∑ i, t i ^ 2 -/ linarith
  obtain ⟨t,e⟩ := LinearMap.surjective_of_injective (f:=l∘ₗT) ((injective_iff_map_eq_zero _).2 fun t e => by
    --> t : Fin n → ℝ;  e : (l ∘ₗ T) t = 0  ⊢ t = 0
    have := (sum_eq_zero_iff_of_nonneg (s:=univ) fun i _ => sq_nonneg (t i)).1 (le_antisymm (by linarith [N t,p (T t) e]) (by positivity))
    --> this : ∀ i ∈ univ, t i ^ 2 = 0
    ext i; simpa using this i) (l w)
  --> t : Fin n → ℝ;  e : (l ∘ₗ T) t = l w
  have a := p (w-T t) (by rw [map_sub,← e]; /-> ⊢ (l ∘ₗ T) t - l (T t) = 0 -/ simp)
  --> a : 0 ≤ (B (w - T t)) (w - T t)
  simp only [map_sub,LinearMap.sub_apply,s (T t) w] at a
  --> a : 0 ≤ (B w) w - (B w) (T t) - ((B w) (T t) - (B (T t)) (T t))
  have : -2*B w (T t)≤∑ i,t i^2+∑ k ∈ Finset.range (n), B w (z k)^2 := by
    simp only [T,Fintype.linearCombination_apply,map_sum,map_smul,smul_eq_mul,mul_sum,sum_range,← sum_add_distrib]
    --> ⊢ ∑ i, -2 * (t i * (B w) (z ↑i)) ≤ ∑ x, (t x ^ 2 + (B w) (z ↑x) ^ 2)
    exact sum_le_sum fun i _ => by nlinarith [sq_nonneg (t i+B w (z i))]
  linarith [N t]
lemma lehm (hF:Facts) (s:∀ x y,B x y=B y x) (l:V→ₗ[ℝ]Fin 55→ℝ) (p:∀ x,l x=0 → 0≤B x x) (y:ℕ→V) (q:∀ a b,B (y a) (y b)=oQ a b) (x) (β:ℕ→ℝ) (e:∀ a,B x (y a)=β a) : ∑ a ∈ Finset.range (nG), ∑ b ∈ Finset.range (nG), β a*oC a b*β b≤B x x := by
  let u a := ∑ i ∈ Finset.range (nG), xc a i•y i; let z a := ∑ i ∈ Finset.range (nG), zc a i•y i
  have h1 (a b) : B (u a) (u b)=∑ i ∈ Finset.range (nG), xc a i*oQX b i := by simp only [u]; rw [bL]; /-> ⊢ ∑ i ∈ range nG, xc a i * (B (y i)) (∑ i ∈ range nG, xc b i • y i) = ∑ i ∈ range nG, xc a i * oQX b i -/ simp only [bR,q,oQX]
  have h2 (a b) : B (z a) (z b)=∑ i ∈ Finset.range (nG), zc a i*oQZ b i := by simp only [z]; rw [bL]; /-> ⊢ ∑ i ∈ range nG, zc a i * (B (y i)) (∑ i ∈ range nG, zc b i • y i) = ∑ i ∈ range nG, zc a i * oQZ b i -/ simp only [bR,q,oQZ]
  have h3 (a b) : B (u b) (z a)=∑ i ∈ Finset.range (nG), zc a i*oQX b i := by simp only [u,z]; rw [s,bL]; /-> ⊢ ∑ i ∈ range nG, zc a i * (B (y i)) (∑ i ∈ range nG, xc b i • y i) = ∑ i ∈ range nG, zc a i * oQX b i -/ simp only [bR,q,oQX]
  have h4 (k) : B (x-∑ a ∈ Finset.range (nG), β a•u a) (z k)=∑ a ∈ Finset.range (nG), β a*oZ k a := by
    rw [map_sub,LinearMap.sub_apply,bL]; simp only [h3]; simp only [z,bR,e,← sum_sub_distrib,oZ]; refine Finset.sum_congr rfl fun a ha => ?_; /-> a : ℕ;  ha : a ∈ range nG  ⊢ zc k a * β a - β a * ∑ i ∈ range nG, zc k i * oQX a i = β a * (zc k a - ∑ i ∈ range nG, zc k i * oQX a i) -/ ring
  have := index B 55 s l p z (by simp only [h2]; exact hF.2.2.2.2.2.2.2.2.2.2.2.2.2.2.2.2.2.2.2.1) (x-∑ a ∈ Finset.range (nG), β a•u a)
  --> this : 0 ≤ (B (x - ∑ a ∈ range nG, β a • u a)) (x - ∑ a ∈ range nG, β a • u a) + ∑ k ∈ range 55, (B (x - ∑ a ∈ range nG, β a • u a)) (z k) ^ 2
  simp only [h4] at this; simp only [map_sub,LinearMap.sub_apply,bQ,h1] at this
  --> this : 0 ≤ (B x) x - (B (∑ a ∈ range nG, β a • u a)) x - ((B x) (∑ a ∈ range nG, β a • u a) - ∑ x ∈ range nG, ∑ x_1 ∈ range nG, (β x * ∑ i ∈ range nG, xc x i * oQX x_1 i) * β x_1) + ∑ x ∈ range 55, (∑ a ∈ range nG, β a * oZ x a) ^ 2
  rw [s (∑ a ∈ Finset.range (nG), β a•u a) x] at this; simp only [bR,u,e] at this
  --> this : 0 ≤ (B x) x - ∑ x ∈ range nG, β x * ∑ x_1 ∈ range nG, xc x x_1 * β x_1 - (∑ x ∈ range nG, β x * ∑ x_1 ∈ range nG, xc x x_1 * β x_1 - …) + …
  have a : ∑ k ∈ Finset.range (55), (∑ a ∈ Finset.range (nG), β a*oZ k a)^2=∑ a ∈ Finset.range (nG), ∑ b ∈ Finset.range (nG), β a*(∑ k ∈ Finset.range (55), oZ k a*oZ k b)*β b := by
    simp only [sq,mul_sum,sum_mul]; rw [sum_comm]; refine Finset.sum_congr rfl fun a ha => ?_; rw [sum_comm]; refine Finset.sum_congr rfl fun b hb => Finset.sum_congr rfl fun k hk => ?_; /-> a : ℕ;  ha : a ∈ range nG;  b : ℕ;  hb : b ∈ range nG;  k : ℕ;  hk : k ∈ range 55  ⊢ β b * oZ k b * (β a * oZ k a) = β a * (oZ k a * oZ k b) * β b -/ ring
  have b : ∑ a ∈ Finset.range (nG), ∑ b ∈ Finset.range (nG), β a*(2*xc a b)*β b=2*∑ a ∈ Finset.range (nG), β a*∑ b ∈ Finset.range (nG), xc a b*β b := by simp only [mul_sum]; refine Finset.sum_congr rfl fun a ha => Finset.sum_congr rfl fun b hb => ?_; /-> a : ℕ;  ha : a ∈ range nG;  b : ℕ;  hb : b ∈ range nG  ⊢ β a * (2 * xc a b) * β b = 2 * (β a * (xc a b * β b)) -/ ring
  simp only [oC,mul_sub,sub_mul,sum_sub_distrib]; /-> ⊢ ∑ x ∈ range nG, ∑ x_1 ∈ range nG, β x * (2 * xc x x_1) * β x_1 - ∑ x ∈ range nG, ∑ x_1 ∈ range nG, (β x * ∑ i ∈ range nG, xc x i * oQX x_1 i) * β x_1 - ∑ x ∈ range nG, ∑ x_1 ∈ range nG, (β x * ∑ k ∈ range 55, oZ k x * oZ k x_1) * β x_1 ≤ (B x) x -/ linarith
end
lemma sixD (C:ℕ→Space) (c:∀ i j,⟪C i,C j⟫=dot 0 i j) (i j) : ⟪L0 (gd i (C i)),L0 (gd j (C j))⟫=gS 0 i j ∧ ⟪gA i (C i),L0 (gd j (C j))⟫=oA i j ∧ ⟪gA i (C i),gA j (C j)⟫=0.21*(oH i j-oA i j) := by
  have S (i j) : ⟪L0 (gd i (C i)),L0 (gd j (C j))⟫=gS 0 i j ∧ ⟪L0 (td i (C i)),L0 (gd j (C j))⟫=gT 0 i j ∧ ⟪L0 (td i (C i)),L0 (td j (C j))⟫=gTT 0 i j ∧ ⟪L0 (gd i (C i)),Lr (gd j (C j))⟫=gV 0 i j ∧ ⟪Lr (gd i (C i)),Lr (gd j (C j))⟫=gVV 0 i j ∧ ⟪L0 (td i (C i)),Lr (gd j (C j))⟫=gTV 0 i j := by
    simp only [L00,L0r,Lrr,gS,gT,gTT,gV,gVV,gTV,← c]; exact six (exP i) (exP j) _ _
  have s := aFs (gR i (C i)) (gR j (C j)); rw [aFg,aFg,← real_inner_comm _ (gA i (C i))] at s
  --> s : ⟪L0 (↑(gR i (C i))).1, gA j (C j)⟫ = ⟪gA i (C i), L0 (↑(gR j (C j))).1⟫
  have t2 := (S j i).2.1; rw [real_inner_comm] at t2
  --> t2 : ⟪L0 (gd i (C i)), L0 (td j (C j))⟫ = gT 0 j i
  have t := (S j i).2.2.2.2.2; rw [real_inner_comm] at t
  --> t : ⟪Lr (gd i (C i)), L0 (td j (C j))⟫ = gTV 0 j i
  simp only [gR,lft,gA,map_add,map_smul,inner_add_left,inner_add_right,inner_sub_left,inner_sub_right,real_inner_smul_left,inner_smul_right,t] at s ⊢
  --> s : ⟪L0 (gd i (C i)), L0 (td j (C j))⟫ + 1 / 2 * ⟪L0 (gd i (C i)), L0 (gd j (C j))⟫ - 6 * ⟪L0 (gd i (C i)), Lr (gd j (C j))⟫ = ⟪L0 (td i (C i)), L0 (gd j (C j))⟫ + 1 / 2 * ⟪L0 (gd i (C i)), L0 (gd j (C j))⟫ - 6 * ⟪Lr (gd i (C i)), L0 (gd j (C j))⟫
  --> ⊢ (long)
  simp only [Lsym,S i j,oH,oA,true_and] at s ⊢
  --> s : ⟪L0 (gd i (C i)), L0 (td j (C j))⟫ + 1 / 2 * gS 0 i j - 6 * gV 0 i j = gT 0 i j + 1 / 2 * gS 0 i j - 6 * gV 0 i j
  --> ⊢ (long)
  constructor; ring; /-> ⊢ gTT 0 i j + 1 / 2 * ⟪L0 (gd i (C i)), L0 (td j (C j))⟫ - 6 * gTV 0 j i + 1 / 2 * (gT 0 i j + 1 / 2 * gS 0 i j - 6 * gV 0 i j) - 6 * (gTV 0 i j + 1 / 2 * gV 0 i j - 6 * gVV 0 i j) = 0.21 * (gT 0 i j - 6 * gV 0 i j + gS 0 i j / 2 + (gTT 0 i j - 6 * gTV 0 i j - 6 * gTV 0 j i + 36 * gVV 0 i j + (gT 0 i j - 6 * gV 0 i j) + gS 0 i j / 4) / 0.21 - (gT 0 i j - 6 * gV 0 i j + gS 0 i j / 2)) -/ linear_combination (norm:=(norm_num; ring)) s/2
lemma one0 (hF:Facts) (C:ℕ→Space) (c:∀ i j,⟪C i,C j⟫=dot 0 i j) (p:RL) :
    ∑ a ∈ Finset.range (nG), ∑ b ∈ Finset.range (nG), ⟪L0 p.1.1,L0 (gd a (C a))⟫*oC a b*⟪L0 p.1.1,L0 (gd b (C b))⟫≤aF p p+0.21*⟪L0 p.1.1,L0 p.1.1⟫ := by
  obtain ⟨v,hv⟩ := hyd
  --> v : Fin 55 → ↥HH
  --> hv : ∀ p ∈ RL, (∀ (i : Fin 55), ⟪J p.1, v i⟫ = 0) → 6 * ⟪J p.1, J p.1⟫ ≤ ⟪J p.1, J p.2⟫
  obtain ⟨B,e⟩ : ∃ B:LinearMap.BilinForm ℝ (RL×HH),∀ x y,B x y=aF x.1 y.1+0.21*⟪x.2,y.2⟫ :=
    ⟨aF.compl₁₂ (.fst ℝ RL HH) (.fst ℝ RL HH)+(0.21:ℝ)•(innerₗ HH).compl₁₂ (.snd ℝ RL HH) (.snd ℝ RL HH),fun _ _ => rfl⟩
  let u a := ∑ i ∈ Finset.range (nB), uc a i•gR i (C i); let w a := ∑ i ∈ Finset.range (nB), uc a i•gA i (C i)
  have k (p a) : aF p (u a)=⟪L0 p.1.1,w a⟫ := by simp only [u,w,map_sum,map_smul,smul_eq_mul,aFg,inner_sum,inner_smul_right]
  have S := sixD C c
  --> S : ∀ (i j : ℕ), ⟪L0 (gd i (C i)), L0 (gd j (C j))⟫ = gS 0 i j ∧ ⟪gA i (C i), L0 (gd j (C j))⟫ = oA i j ∧ ⟪gA i (C i), gA j (C j)⟫ = 0.21 * (oH i j - oA i j)
  have k1 (a b) : ⟪w a,L0 (gd b (C b))⟫=oAu a b := by simp only [w,sum_inner,real_inner_smul_left,S,oAu]
  have k2 (a b) : aF (u a) (u b)+⟪w a,w b⟫/0.21=∑ i ∈ Finset.range (nB), uc a i*oHu b i := by
    simp only [u,w]; rw [LinearMap.map_sum₂,sum_inner]; simp only [map_sum,map_smul,LinearMap.smul_apply,smul_eq_mul,inner_sum,oHu,mul_sum,sum_div,← sum_add_distrib]; refine Finset.sum_congr rfl fun i hi => Finset.sum_congr rfl fun j hj => ?_
    --> i : ℕ;  hi : i ∈ range nB;  j : ℕ;  hj : j ∈ range nB
    --> ⊢ uc b j * (uc a i * (aF (gR i (C i))) (gR j (C j))) + ⟪uc a i • gA i (C i), uc b j • gA j (C j)⟫ / 0.21 = uc a i * (uc b j * oH i j)
    rw [aFs,aFg,real_inner_comm]; simp only [gR,lft,real_inner_smul_left,inner_smul_right,S]; /-> ⊢ uc b j * (uc a i * oA i j) + uc b j * (uc a i * (0.21 * (oH i j - oA i j))) / 0.21 = uc a i * (uc b j * oH i j) -/ ring
  refine (lehm B hF (fun x y => by rw [e,e,aFs,real_inner_comm]) (LinearMap.pi fun i => innerₗ HH (v i)∘ₗJ∘ₗLinearMap.fst ℝ DS DS∘ₗRL.subtype∘ₗLinearMap.fst ℝ RL HH) (fun x h => ?_)
    (fun a => (u a,(100/21:ℝ)•(L0 (gd a (C a))-w a))) (fun a b => ?_) (p,L0 p.1.1) _ fun a => ?_).trans (e _ _).le
  --> x : ↥RL × ↥HH
  --> h : (LinearMap.pi fun i => (innerₗ ↥HH) (v i) ∘ₗ J ∘ₗ LinearMap.fst ℝ ↥DS ↥DS ∘ₗ RL.subtype ∘ₗ LinearMap.fst ℝ ↥RL ↥HH) x = 0
  --> ⊢ 0 ≤ (B x) x
  · have := hv _ x.1.2 fun i => (real_inner_comm _ _).trans (congrFun h i)
    --> this : 6 * ⟪J (↑x.1).1, J (↑x.1).1⟫ ≤ ⟪J (↑x.1).1, J (↑x.1).2⟫
    simp only [e,aF,LinearMap.mk₂_apply]; /-> ⊢ 0 ≤ ⟪J (↑x.1).1, J (↑x.1).2⟫ - 6 * ⟪J (↑x.1).1, J (↑x.1).1⟫ + 0.21 * ⟪x.2, x.2⟫ -/ linarith [real_inner_self_nonneg (x:=x.2)]
  --> a b : ℕ
  --> ⊢ (B (u a, (100 / 21) • (L0 (gd a (C a)) - w a))) (u b, (100 / 21) • (L0 (gd b (C b)) - w b)) = oQ a b
  · have := k1 b a; rw [real_inner_comm] at this
    --> this : ⟪L0 (gd a (C a)), w b⟫ = oAu b a
    simp only [e,oQ,← k2,real_inner_smul_left,inner_smul_right,inner_sub_left,inner_sub_right,k1,this,S]; /-> ⊢ (aF (u a)) (u b) + 0.21 * (100 / 21 * (100 / 21 * (gS 0 a b - oAu a b) - 100 / 21 * (oAu b a - ⟪w a, w b⟫))) = (aF (u a)) (u b) + ⟪w a, w b⟫ / 0.21 + (gS 0 a b - oAu a b - oAu b a) / 0.21 -/ ring
  --> a : ℕ
  --> ⊢ (B (p, L0 (↑p).1)) (u a, (100 / 21) • (L0 (gd a (C a)) - w a)) = ⟪L0 (↑p).1, L0 (gd a (C a))⟫
  · simp only [e,k,inner_smul_right,inner_sub_right]; /-> ⊢ ⟪L0 (↑p).1, w a⟫ + 0.21 * (100 / 21 * (⟪L0 (↑p).1, L0 (gd a (C a))⟫ - ⟪L0 (↑p).1, w a⟫)) = ⟪L0 (↑p).1, L0 (gd a (C a))⟫ -/ ring
def D1 (i:Fin 3) (f:Fn) : Fn := fun x => fderiv ℝ f x (ee i)
lemma one1 (hF:Facts) {f:Fn} (s:ContDiff ℝ (⊤:ℕ∞) f) (c:HasCompactSupport f) (n) (hn:n<6) :
    ∑ a ∈ Finset.range (nG), ∑ b ∈ Finset.range (nG), (∫ x,f x*(gp a).1 x)*oC (pmi n a) (pmi n b)*(∫ x,f x*(gp b).1 x)≤(∑ i,∫ x,D1 i f x^2)/2-6*(∫ x,f x^2/‖x-nuc n‖)+0.71*∫ x,f x^2 := by
  obtain ⟨e,E⟩ := iso hF (n+4) (by omega)
  --> e : Space ≃ₗᵢ[ℝ] Space;  E : ∀ (x : Space), e x = (mv (n + 4)) x
  have N : e (nuc 0)=nuc n := by
    ext i; have := hF.2.2.2.2.2.2.2.2.2.2.2.2.2.2.2.2.2.2.2.2.2.1 n hn i i.2; simp [E,mv_ap,nuc,nu,sum_range_succ] at this ⊢; /-> i : Fin 3;  this : 3 * nud n ↑i = ms (n + 4) (↑i) 0 * nud 0 0 + ms (n + 4) (↑i) 1 * nud 0 1 + ms (n + 4) (↑i) 2 * nud 0 2  ⊢ (ms (n + 4) (↑i) 0 * (nud 0 0 / 1000) + ms (n + 4) (↑i) 1 * (nud 0 1 / 1000) + ms (n + 4) (↑i) 2 * (nud 0 2 / 1000)) / 3 = nud n ↑i / 1000 -/ linarith
  let P (f:Fn) := ContDiff ℝ (⊤:ℕ∞) f ∧ HasCompactSupport f
  have Pd {f} (h:P f) (i) : P (D1 i f) := ⟨(h.1.fderiv_right (by simp)).clm_apply contDiff_const,h.2.fderiv_apply ℝ _⟩
  have Pc {f} (h:P f) : Dec f := .cc h.1.continuous h.2
  have Pl {f} (h:P f) (i) : LD i f (D1 i f) := fun x _ => (h.1.differentiable (by simp) x).hasFDerivAt.hasLineDerivAt _
  let g : Fn := fun x => f (x+nuc n)
  have p : P g := ⟨by fun_prop,c.comp_homeomorph (.addRight _)⟩
  have j (i) : Jet i g (D1 i g) (D1 i (D1 i g)) := ⟨Pl p i,Pl (Pd p i) i,Pc p,(Pc (Pd p i)).r,(Pc (Pd (Pd p i) i)).sq⟩
  let u : DS := ⟨g,Pc p⟩
  let l : DS := ⟨fun x => ‖x‖*(g x-∑ i,D1 i (D1 i g) x)/2,(((Pc p).sub (Dec.sum univ fun i => Pc (Pd (Pd p i) i))).r.cm (1/2)).cg (by intros;/-> x✝ : Space;  a✝ : x✝ ≠ 0  ⊢ 1 / 2 * (‖x✝‖ * (g x✝ - ∑ i, D1 i (D1 i g) x✝)) = ‖x✝‖ * (g x✝ - ∑ i, D1 i (D1 i g) x✝) / 2 -/ ring)⟩
  have H := one0 hF (fun i => e (cen i-nuc 0)) (by intros; rw [e.inner_map_map,dot_eq]) ⟨(u,l),_,_,j,fun _ _ => rfl⟩
  --> H : ∑ a ∈ range nG, ∑ b ∈ range nG, ⟪L0 (↑⟨(u, l), ⋯⟩).1, L0 (gd a (e (cen a - nuc 0)))⟫ * oC a b * ⟪L0 (↑⟨(u, l), ⋯⟩).1, L0 (gd b (e (cen b - nuc 0)))⟫ ≤ (aF ⟨(u, l), ⋯⟩) ⟨(u, l), ⋯⟩ + 0.21 * ⟪L0 (↑⟨(u, l), ⋯⟩).1, L0 (↑⟨(u, l), ⋯⟩).1⟫
  simp only [aF,LinearMap.mk₂_apply] at H
  --> H : ∑ x ∈ range nG, ∑ x_1 ∈ range nG, ⟪L0 u, L0 (gd x (e (cen x - nuc 0)))⟫ * oC x x_1 * ⟪L0 u, L0 (gd x_1 (e (cen x_1 - nuc 0)))⟫ ≤ ⟪J u, J l⟫ - 6 * ⟪J u, J u⟫ + 0.21 * ⟪L0 u, L0 u⟫
  rw [Jform (f:=u) (u:=u) (l:=l) j j fun _ _ => rfl,JJ] at H
  --> H : … ≤ (((∫ (x : Space), ↑u x * ↑u x) + ∑ i, ∫ (x : Space), D1 i g x * D1 i g x) / 2 - 6 * ∫ (x : Space), ↑u x * ↑u x / ‖x‖) + 0.21 * ⟪L0 u, L0 u⟫
  have Q := hF.2.2.2.2.2.2.2.2.2.2.2.2.2.2.2.2.2.2.2.2.2.2.1 n hn
  --> Q : ∀ a < nG, pm n a < nG ∧ pmi n a < nG ∧ pmi n (pm n a) = a ∧ pm n (pmi n a) = a ∧ exd (pm n a) = exd a ∧ ∀ i < 3, 3 * ce (pm n a) i = ∑ j ∈ range 3, ms (n + 4) i j * ce a j
  have R (F:ℕ→ℝ) : ∑ a ∈ Finset.range (nG), F a=∑ a ∈ Finset.range (nG), F (pm n a) := by
    symm; /-> ⊢ ∑ a ∈ range nG, F (pm n a) = ∑ a ∈ range nG, F a -/ apply sum_nbij' (pm n) (pmi n) <;> intro a h <;> simp [Q a (mem_range.1 h)]
  have b (a) (h:a∈range nG) : ∫ x,f x*(gp (pm n a)).1 x=⟪L0 u,L0 (gd a (e (cen a-nuc 0)))⟫ := by
    have q := (Q a (mem_range.1 h)).2.2.2.2
    --> q : exd (pm n a) = exd a ∧ ∀ i < 3, 3 * ce (pm n a) i = ∑ j ∈ range 3, ms (n + 4) i j * ce a j
    rw [L00,map_sub,N,E,mv_cen q.2,← integral_add_right_eq_self _ (nuc n)]; /-> ⊢ ∫ (x : Space), f (x + nuc n) * ↑(gp (pm n a)) (x + nuc n) ∂volume = ∫ (x : Space), ↑u x * ↑(gd a (cen (pm n a) - nuc n)) x -/ simp only [gp,gd,ex,q.1,G,u,g,sub_sub_eq_add_sub]
  refine le_trans (le_of_eq ?_) (H.trans (le_of_eq ?_))
  --> ⊢ … = ∑ x ∈ range nG, ∑ x_1 ∈ range nG, ⟪L0 u, L0 (gd x (e (cen x - nuc 0)))⟫ * oC x x_1 * ⟪L0 u, L0 (gd x_1 (e (cen x_1 - nuc 0)))⟫
  · rw [R]; refine Finset.sum_congr rfl fun a ha => ?_; rw [R]; refine Finset.sum_congr rfl fun d hd => ?_; /-> a : ℕ;  ha : a ∈ range nG;  d : ℕ;  hd : d ∈ range nG  ⊢ (∫ (x : Space), f x * ↑(gp (pm n a)) x) * oC (pmi n (pm n a)) (pmi n (pm n d)) * ∫ (x : Space), f x * ↑(gp (pm n d)) x = ⟪L0 u, L0 (gd a (e (cen a - nuc 0)))⟫ * oC a d * ⟪L0 u, L0 (gd d (e (cen d - nuc 0)))⟫ -/ rw [b a ha,b d hd,(Q a (mem_range.1 ha)).2.2.1,(Q d (mem_range.1 hd)).2.2.1]
  --> ⊢ (((∫ (x : Space), ↑u x * ↑u x) + ∑ i, ∫ (x : Space), D1 i g x * D1 i g x) / 2 - 6 * ∫ (x : Space), ↑u x * ↑u x / ‖x‖) + 0.21 * ⟪L0 u, L0 u⟫ = …
  have d (i) : ∫ x,D1 i g x^2=∫ x,D1 i f x^2 := by
    rw [← integral_add_right_eq_self (fun x => D1 i f x^2) (nuc n)]; /-> ⊢ ∫ (x : Space), D1 i g x ^ 2 = ∫ (x : Space), D1 i f (x + nuc n) ^ 2 ∂volume -/ simp only [D1,g,fderiv_comp_add_right]
  rw [← integral_add_right_eq_self (fun x => f x^2) (nuc n),← integral_add_right_eq_self (fun x => f x^2/‖x-nuc n‖) (nuc n)]
  --> ⊢ … = … - 6 * ∫ (x : Space), f (x + nuc n) ^ 2 / ‖x + nuc n - nuc n‖ ∂volume + 0.71 * ∫ (x : Space), f (x + nuc n) ^ 2 ∂volume
  simp only [L00,← sq,d]; simp only [u,g,add_sub_cancel_right]; /-> ⊢ (((∫ (x : Space), f (x + nuc n) ^ 2) + ∑ x, ∫ (x_1 : Space), D1 x f x_1 ^ 2) / 2 - 6 * ∫ (x : Space), f (x + nuc n) ^ 2 / ‖x‖) + 0.21 * ∫ (x : Space), f (x + nuc n) ^ 2 = (∑ x, ∫ (x_1 : Space), D1 x f x_1 ^ 2) / 2 - 6 * ∫ (x : Space), f (x + nuc n) ^ 2 / ‖x‖ ∂volume + … -/ ring

end Z
end
noncomputable section namespace Z open MeasureTheory Numerics Finset Filter Topology open Real hiding sqrt open scoped RealInnerProductSpace set_option maxHeartbeats 400000 set_option maxRecDepth 10000
structure Sd where
  n : ℕ
  M : ℕ
  ir (i0 : ℕ) : ℕ
  gi (i0 : ℕ) (i1 : ℕ) : ℕ
  B0 (i0 : ℕ) (i1 : ℕ) : ℝ
  np (i0 : ℕ) : ℕ
  pa (i0 : ℕ) (i1 : ℕ) : ℕ
  pb (i0 : ℕ) (i1 : ℕ) : ℕ
  mp : ℕ
  o2 (i0 : ℕ) : ℕ
  u2 (i0 : ℕ) : ℕ
  n2 : ℕ
  o3 (i0 : ℕ) : ℕ
  u3 (i0 : ℕ) : ℕ
  n3 : ℕ
  o4 (i0 : ℕ) : ℕ
  u4 (i0 : ℕ) : ℕ
  n4 : ℕ
  sa (i0 : ℕ) : ℕ
  sb (i0 : ℕ) : ℕ
  ns : ℕ
  zz (i0 : ℕ) (i1 : ℕ) : ℕ
  mz : ℕ
  lx (i0 : ℕ) (i1 : ℕ) : ℕ
  px (i0 : ℕ) (i1 : ℕ) : ℕ
  cd (i0 : ℕ) : ℕ
  val (i0 : ℕ) : ℝ
  ln (i0 : ℕ) (i1 : ℕ) : ℕ
  idx (i0 : ℕ) (i1 : ℕ) (i2 : ℕ) : ℕ
  O (a p : ℕ) : ℝ
  kern : ℝ→ℝ→ℝ
def Sd.zi (S:Sd) (c : ℕ) (d : ℕ) : ℕ := ((S.zz (xo (S.ir c) (S.ir d)) (S.lx c d)))
def Sd.code (S:Sd) (a : ℕ) (b : ℕ) (c : ℕ) (d : ℕ) : ℕ := ((if (((xo (xo (S.ir a) (S.ir b)) (xo (S.ir c) (S.ir d))) = (1 : ℕ)) ∧ ((a ≠ b) ∧ ((a ≠ c) ∧ ((a ≠ d) ∧ ((b ≠ c) ∧ ((b ≠ d) ∧ (c ≠ d))))))) then (S.cd (key a b c d)) else (0 : ℕ)))
def Sd.tv (S:Sd) (a : ℕ) (b : ℕ) (c : ℕ) (d : ℕ) : ℝ := ((if ((S.code a b c d) = (0 : ℕ)) then ((0 : ℝ)) else ((sg4 a b c d) * (S.val (S.code a b c d)))))
def Sd.bl (S:Sd) (c : ℕ) (d : ℕ) : ℕ := ((xo (xo (S.ir c) (S.ir d)) (1 : ℕ)))
def Sd.SS (S:Sd) (s : ℕ) (p : ℕ) (q : ℕ) : ℝ := ((∑ g ∈ Finset.range (4 : ℕ), (∑ h ∈ Finset.range (4 : ℕ), (((ch s g) * (ch s h)) * (gS (0 : ℕ) (S.gi p g) (S.gi q h))))))
def Sd.SB (S:Sd) (a : ℕ) (q : ℕ) : ℝ := ((∑ p ∈ Finset.range (S.n), ((S.B0 a p) * (S.SS (S.ir a) p q))))
def Sd.ON (S:Sd) (b : ℕ) : ℝ := ((∑ q ∈ Finset.range (S.n), ((S.O b q) * (∑ r ∈ Finset.range (S.n), ((S.O b r) * (S.SS (S.ir b) r q))))))
def Sd.B (S:Sd) (a : ℕ) (p : ℕ) : ℝ := (((S.O a p) / (Real.sqrt (S.ON a))))
def Sd.PS (S:Sd) (p : ℕ) (q : ℕ) (g : ℕ) (h : ℕ) : ℝ := (((1 : ℝ) / ((ex (S.gi p g)) + (ex (S.gi q h)))))
def Sd.PW (S:Sd) (p : ℕ) (q : ℕ) (g : ℕ) (h : ℕ) : ℝ := ((gS (0 : ℕ) (S.gi p g) (S.gi q h)))
def Sd.PC (S:Sd) (p : ℕ) (q : ℕ) (g : ℕ) (h : ℕ) (k : ℕ) : ℝ := (((((ex (S.gi p g)) * (ce (S.gi p g) k)) + ((ex (S.gi q h)) * (ce (S.gi q h) k))) * (S.PS p q g h)))
def Sd.raw (S:Sd) (p : ℕ) (q : ℕ) (r : ℕ) (w : ℕ) (g : ℕ) (h : ℕ) (k : ℕ) : ℝ := ((((S.PW p q (0 : ℕ) g) * (S.PW r w h k)) * (S.kern ((S.PS p q (0 : ℕ) g) + (S.PS r w h k)) (∑ x ∈ Finset.range (3 : ℕ), (((S.PC p q (0 : ℕ) g x) - (S.PC r w h k x)) ^ (2 : ℕ))))))
def Sd.R0 (S:Sd) (z : ℕ) (g : ℕ) (h : ℕ) (k : ℕ) : ℝ := (let y : ℕ := (S.u4 z); let x : ℕ := (S.u3 y); let p : ℕ := (S.u2 x); (S.raw p (x - (S.o2 p)) (y - (S.o3 x)) (z - (S.o4 y)) g h k))
def Sd.WT (S:Sd) (z : ℕ) : ℝ := (let y : ℕ := (S.u4 z); let x : ℕ := (S.u3 y); let p : ℕ := (S.u2 x); (((hf p (x - (S.o2 p))) * (hf p (y - (S.o3 x)))) * (hf (y - (S.o3 x)) (z - (S.o4 y)))))
def Sd.R1 (S:Sd) (z : ℕ) (g : ℕ) (u : ℕ) (v : ℕ) : ℝ := (((S.WT z) * (∑ h ∈ Finset.range (4 : ℕ), ((ch u h) * (∑ k ∈ Finset.range (4 : ℕ), ((ch v k) * (S.R0 z g h k)))))))
def Sd.T1 (S:Sd) (y : ℕ) (g : ℕ) (u : ℕ) (d : ℕ) : ℝ := (let z : ℕ := (S.o4 y); let v : ℕ := (S.ir d); (∑ w ∈ Finset.range ((y - (S.o3 (S.u3 y))) + (1 : ℕ)), ((S.B d w) * (S.R1 (z + w) g u v))))
def Sd.T2 (S:Sd) (x : ℕ) (g : ℕ) (z : ℕ) : ℝ := (let c : ℕ := (S.sa z); let d : ℕ := (S.sb z); let y : ℕ := (S.o3 x); let u : ℕ := (S.ir c); let v : ℕ := (S.ir d); (∑ r ∈ Finset.range ((S.u2 x) + (1 : ℕ)), (((S.B c r) * (S.T1 (y + r) g u d)) + ((S.B d r) * (S.T1 (y + r) g v c)))))
def Sd.T3 (S:Sd) (z : ℕ) (t : ℕ) (x : ℕ) : ℝ := ((∑ g ∈ Finset.range (4 : ℕ), ((ch t g) * (S.T2 x g z))))
def Sd.T4 (S:Sd) (z : ℕ) (b : ℕ) (p : ℕ) : ℝ := (let t : ℕ := (S.ir b); let x : ℕ := (S.o2 p); (∑ q ∈ Finset.range (p + (1 : ℕ)), ((S.B b q) * (S.T3 z t (x + q)))))
def Sd.T5 (S:Sd) (t : ℕ) (b : ℕ) (a : ℕ) : ℝ := (let z : ℕ := (S.zz (xo (S.ir a) (S.ir b)) t); ((4 : ℝ) * (∑ p ∈ Finset.range (S.n), ((S.B a p) * (S.T4 z b p)))))
def Sd.eri (S:Sd) (a : ℕ) (b : ℕ) (c : ℕ) (d : ℕ) : ℝ := (((((S.T5 (S.lx c d) b a) + (S.T5 (S.lx c d) a b)) + (S.T5 (S.lx a b) d c)) + (S.T5 (S.lx a b) c d)))
def Sd.RR (S:Sd) (s : ℕ) (p : ℕ) (q : ℕ) : ℝ := (((S.eri (S.pa s p) (S.pa s q) (S.pb s p) (S.pb s q)) - (S.eri (S.pa s p) (S.pb s q) (S.pb s p) (S.pa s q))))
structure Sd.OK (S:Sd) : Prop where
  F : Facts
  f0 :   (∀ a : ℕ, a < (S.M) → ((S.ir a) < (4 : ℕ)))
  f1 :   (∀ p : ℕ, p < (S.n) → (∀ g : ℕ, g < (4 : ℕ) → (∀ h : ℕ, h < (4 : ℕ) → (((exd (S.gi p (xo g h))) = (exd (S.gi p g))) ∧ (∀ i : ℕ, i < (3 : ℕ) → (((3 : ℝ) * (ce (S.gi p (xo g h)) i)) = (∑ j ∈ Finset.range (3 : ℕ), ((ms h i j) * (ce (S.gi p g) j)))))))))
  f2 :   (∀ p : ℕ, p < (S.n) → (∀ q : ℕ, q < (p + (1 : ℕ)) → (∀ r : ℕ, r < (p + (1 : ℕ)) → (∀ w : ℕ, w < (r + (1 : ℕ)) → (((S.u2 ((S.o2 p) + q)) = p) ∧ (((S.u3 ((S.o3 ((S.o2 p) + q)) + r)) = ((S.o2 p) + q)) ∧ ((S.u4 ((S.o4 ((S.o3 ((S.o2 p) + q)) + r)) + w)) = ((S.o3 ((S.o2 p) + q)) + r))))))))
  f3 :   (∀ c : ℕ, c < (S.M) → (∀ d : ℕ, d < (S.M) → ((((S.sa (S.zi c d)) = c) ∧ ((S.sb (S.zi c d)) = d)) ∨ (((S.sa (S.zi c d)) = d) ∧ ((S.sb (S.zi c d)) = c)))))
  f4 :   (∀ s : ℕ, s < (4 : ℕ) → (∀ t : ℕ, t < (S.np s) → (((S.pa s t) < (S.pb s t)) ∧ (((S.pb s t) < (S.M)) ∧ (((xo (S.ir (S.pa s t)) (S.ir (S.pb s t))) = s) ∧ ((S.px (S.pa s t) (S.pb s t)) = t))))))
  f5 :   (∀ b : ℕ, b < (S.M) → (∀ a : ℕ, a < b → (((S.px a b) < (S.np (xo (S.ir a) (S.ir b)))) ∧ (((S.pa (xo (S.ir a) (S.ir b)) (S.px a b)) = a) ∧ ((S.pb (xo (S.ir a) (S.ir b)) (S.px a b)) = b)))))
  f6 :   (∀ d : ℕ, d < (S.M) → (∀ c : ℕ, c < d → ((∀ t : ℕ, t < (S.ln c d) → ((S.idx c d t) < (S.np (S.bl c d)))) ∧ (∀ p : ℕ, p < (S.np (S.bl c d)) → (((S.code (S.pa (S.bl c d) p) (S.pb (S.bl c d) p) c d) = (0 : ℕ)) ∨ ((∑ t ∈ Finset.range (S.ln c d), (if ((S.idx c d t) = p) then (1 : ℕ) else (0 : ℕ))) = (1 : ℕ)))))))
  f7 :   (∀ a : ℕ, a < (S.M) → ((0 : ℝ) < (S.ON a)))
  o : ∀ a p,S.O a p=(((S.B0 a p) - (∑ b ∈ Finset.range a, (if ((S.ir b) = (S.ir a)) then (((∑ q ∈ Finset.range (S.n), ((S.O b q) * (S.SB a q))) / (∑ q ∈ Finset.range (S.n), ((S.O b q) * (∑ r ∈ Finset.range (S.n), ((S.O b r) * (S.SS (S.ir b) r q)))))) * (S.O b p)) else ((0 : ℝ))))))
def sU : Sd := ⟨nU,MU,irU,giU,B0U,npU,paU,pbU,mpU,o2U,u2U,n2U,o3U,u3U,n3U,o4U,u4U,n4U,saU,sbU,nsU,zzU,mzU,lxU,pxU,cdU,valU,lnU,idxU,OU,kC⟩
lemma okU (hF:Facts) : sU.OK := ⟨hF,hF.2.1,hF.2.2.1,hF.2.2.2.1,hF.2.2.2.2.1,hF.2.2.2.2.2.1,hF.2.2.2.2.2.2.1,hF.2.2.2.2.2.2.2.1,hF.2.2.2.2.2.2.2.2.1,fun a p => by change OU a p=_; rw [OU]; /-> ⊢ (B0U a p - ∑ b ∈ range a, if irU b = irU a then ((∑ q ∈ range nU, OU b q * SBU a q) / ∑ q ∈ range nU, OU b q * ∑ r ∈ range nU, OU b r * SSU (irU b) r q) * OU b p else 0) = sU.B0 a p - ∑ b ∈ range a, if sU.ir b = sU.ir a then ((∑ q ∈ range sU.n, sU.O b q * sU.SB a q) / ∑ q ∈ range sU.n, sU.O b q * ∑ r ∈ range sU.n, sU.O b r * sU.SS (sU.ir b) r q) * sU.O b p else 0 -/ rfl⟩
def sL : Sd := ⟨nL,ML,irL,giL,B0L,npL,paL,pbL,mpL,o2L,u2L,n2L,o3L,u3L,n3L,o4L,u4L,n4L,saL,sbL,nsL,zzL,mzL,lxL,pxL,cdL,valL,lnL,idxL,OL,kR⟩
lemma okL (hF:Facts) : sL.OK := ⟨hF,hF.2.2.2.2.2.2.2.2.2.1,hF.2.2.2.2.2.2.2.2.2.2.1,hF.2.2.2.2.2.2.2.2.2.2.2.1,hF.2.2.2.2.2.2.2.2.2.2.2.2.1,hF.2.2.2.2.2.2.2.2.2.2.2.2.2.1,hF.2.2.2.2.2.2.2.2.2.2.2.2.2.2.1,hF.2.2.2.2.2.2.2.2.2.2.2.2.2.2.2.1,hF.2.2.2.2.2.2.2.2.2.2.2.2.2.2.2.2.1,fun a p => by change OL a p=_; rw [OL]; /-> ⊢ (B0L a p - ∑ b ∈ range a, if irL b = irL a then ((∑ q ∈ range nL, OL b q * SBL a q) / ∑ q ∈ range nL, OL b q * ∑ r ∈ range nL, OL b r * SSL (irL b) r q) * OL b p else 0) = sL.B0 a p - ∑ b ∈ range a, if sL.ir b = sL.ir a then ((∑ q ∈ range sL.n, sL.O b q * sL.SB a q) / ∑ q ∈ range sL.n, sL.O b q * ∑ r ∈ range sL.n, sL.O b r * sL.SS (sL.ir b) r q) * sL.O b p else 0 -/ rfl⟩

end Z
end
noncomputable section namespace Z open MeasureTheory Numerics Finset Filter Topology open Real hiding sqrt open scoped RealInnerProductSpace set_option maxHeartbeats 400000 set_option maxRecDepth 10000
def ip : LinearMap.BilinForm ℝ DS := (innerₗ HH).compl₁₂ L0 L0
lemma ip_eq (f g) : ip f g=∫ x,f.1 x*g.1 x := L00 f g
lemma ips (f g) : ip f g=ip g f := by simp only [ip_eq,mul_comm]
def ml : DS→ₗ[ℝ]DS→ₗ[ℝ]DS := LinearMap.mk₂ ℝ (fun f g => ⟨f.1*g.1,(dd f).mul (dd g)⟩)
  (by intros; ext; simp [add_mul]) (by intros; ext; simp [mul_assoc]) (by intros; ext; simp [mul_add]) (by intros; ext; /-> c✝ : ℝ;  m✝ n✝ : ↥DS;  x✝ : Space  ⊢ ↑⟨↑m✝ * ↑(c✝ • n✝), ⋯⟩ x✝ = ↑(c✝ • ⟨↑m✝ * ↑n✝, ⋯⟩) x✝ -/ simp [mul_left_comm])
lemma ml_ap (f g x) : (ml f g).1 x=f.1 x*g.1 x := rfl
lemma mls (f g) : ml f g=ml g f := by ext; /-> x✝ : Space  ⊢ ↑((ml f) g) x✝ = ↑((ml g) f) x✝ -/ simp only [ml_ap,mul_comm]
structure Kr (k:ℝ→ℝ) (K:ℝ→ℝ→ℝ) : Prop where
  a : Ker (fun x => k ‖x‖) K
  i : ∀ f g:DS,Integrable fun z:Space×Space => f.1 z.1*g.1 z.2*k ‖z.1-z.2‖
lemma krR : Kr (fun r => r) kR := by
  refine ⟨kerR,fun f g => (((dd f).r.i0.mul_prod (dd g).i0).norm.add ((dd f).i0.mul_prod (dd g).r.i0).norm).mono' (((dd f).i0.mul_prod (dd g).i0).1.mul (by fun_prop)) (.of_forall fun z => ?_)⟩
  --> f g : ↥DS;  z : Space × Space
  --> ⊢ ‖↑f z.1 * ↑g z.2 * ‖z.1 - z.2‖‖ ≤ ((fun a => ‖‖a.1‖ * ↑f a.1 * ↑g a.2‖) + fun a => ‖↑f a.1 * (‖a.2‖ * ↑g a.2)‖) z
  simp; grw [norm_sub_le]; apply le_of_eq; /-> ⊢ |↑f z.1| * |↑g z.2| * (‖z.1‖ + ‖z.2‖) = ‖z.1‖ * |↑f z.1| * |↑g z.2| + |↑f z.1| * (‖z.2‖ * |↑g z.2|) -/ ring
lemma krC : Kr (fun r => r⁻¹) kC := by
  refine ⟨kerC,fun f g => ?_⟩
  --> f g : ↥DS  ⊢ Integrable (fun z => ↑f z.1 * ↑g z.2 * ‖z.1 - z.2‖⁻¹) volume
  obtain ⟨C,H⟩ := (dd f).2 0; simp at H
  --> C : ℝ;  H : ∀ (x : Space), ¬x = 0 → |↑f x| ≤ C
  have a := (dd f).i0.mul_prod (dd g).i0
  --> a : Integrable (fun z => ↑f z.1 * ↑g z.2) (volume.prod volume)
  have b := (measurePreserving_sub_prod (volume:Measure Space) volume).integrable_comp_of_integrable (((Dec.ex one_pos).cm (exp 1)).i1.mul_prod (dd g).i0.norm)
  --> b : Integrable ((fun z => rexp 1 * rexp (-(1 * ‖z.1‖)) / ‖z.1‖ * ‖↑g z.2‖) ∘ fun z => (z.1 - z.2, z.2)) (volume.prod volume)
  refine (a.norm.add (b.const_mul C)).mono' (a.1.mul (Measurable.aestronglyMeasurable (by fun_prop))) ((Measure.quasiMeasurePreserving_fst.ae ae0).mono fun z hz => ?_)
  --> z : Space × Space;  hz : z.1 ≠ 0
  --> ⊢ ‖↑f z.1 * ↑g z.2 * ‖z.1 - z.2‖⁻¹‖ ≤ ((fun a => ‖↑f a.1 * ↑g a.2‖) + fun x => C * ((fun z => rexp 1 * rexp (-(1 * ‖z.1‖)) / ‖z.1‖ * ‖↑g z.2‖) ∘ fun z => (z.1 - z.2, z.2)) x) z
  have h := H _ hz; have c := (abs_nonneg _).trans h
  --> h : |↑f z.1| ≤ C;  c : 0 ≤ C
  simp [← exp_add]
  --> ⊢ |↑f z.1| * |↑g z.2| * ‖z.1 - z.2‖⁻¹ ≤ |↑f z.1| * |↑g z.2| + C * (rexp (1 + -‖z.1 - z.2‖) / ‖z.1 - z.2‖ * |↑g z.2|)
  rcases le_total 1 ‖z.1-z.2‖ with r|r
  --> r : 1 ≤ ‖z.1 - z.2‖
  · grw [inv_le_one_of_one_le₀ r]; simp; /-> ⊢ 0 ≤ C * (rexp (1 + -‖z.1 - z.2‖) / ‖z.1 - z.2‖ * |↑g z.2|) -/ positivity
  --> r : ‖z.1 - z.2‖ ≤ 1
  · refine le_add_of_nonneg_of_le (by positivity) ?_
    --> ⊢ |↑f z.1| * |↑g z.2| * ‖z.1 - z.2‖⁻¹ ≤ C * (rexp (1 + -‖z.1 - z.2‖) / ‖z.1 - z.2‖ * |↑g z.2|)
    grw [h,← one_le_exp (x:=1+ -‖z.1-z.2‖) (by linarith)]; apply le_of_eq; /-> ⊢ C * |↑g z.2| * ‖z.1 - z.2‖⁻¹ = C * (1 / ‖z.1 - z.2‖ * |↑g z.2|) -/ ring
def Kr.B {k K} (h:Kr k K) : LinearMap.BilinForm ℝ DS := LinearMap.mk₂ ℝ (fun f g => ∫ z:Space×Space,f.1 z.1*g.1 z.2*k ‖z.1-z.2‖)
  (by intros; rw [← integral_add (h.i _ _) (h.i _ _)]; simp [add_mul]) (by intros; rw [← integral_smul]; /-> c✝ : ℝ;  m✝ n✝ : ↥DS  ⊢ ∫ (z : Space × Space), ↑(c✝ • m✝) z.1 * ↑n✝ z.2 * k ‖z.1 - z.2‖ = ∫ (a : Space × Space), c✝ • (↑m✝ a.1 * ↑n✝ a.2 * k ‖a.1 - a.2‖) -/ simp [mul_assoc])
  (by intros; rw [← integral_add (h.i _ _) (h.i _ _)]; simp [add_mul,mul_add]) (by intros; rw [← integral_smul]; /-> c✝ : ℝ;  m✝ n✝ : ↥DS  ⊢ ∫ (z : Space × Space), ↑m✝ z.1 * ↑(c✝ • n✝) z.2 * k ‖z.1 - z.2‖ = ∫ (a : Space × Space), c✝ • (↑m✝ a.1 * ↑n✝ a.2 * k ‖a.1 - a.2‖) -/ simp [mul_assoc,mul_left_comm])
lemma Kr.eq {k K} (h:Kr k K) (f g) : h.B f g=∫ z:Space×Space,f.1 z.1*g.1 z.2*k ‖z.1-z.2‖ := rfl
lemma Kr.s {k K} (h:Kr k K) (f g) : h.B f g=h.B g f := by
  rw [h.eq,h.eq,Measure.volume_eq_prod,← integral_prod_swap]; refine integral_congr_ae (Filter.Eventually.of_forall fun z => ?_); (try dsimp only); simp only [Prod.swap]; rw [norm_sub_rev]; /-> z : Space × Space  ⊢ ↑f z.2 * ↑g z.1 * k ‖z.1 - z.2‖ = ↑g z.1 * ↑f z.2 * k ‖z.1 - z.2‖ -/ ring
lemma Gsh (a A R x) : G a A (x+R)=G a (A-R) x := by simp only [G,sub_sub_eq_add_sub]
lemma ipg (i j) : ip (gp i) (gp j)=gS 0 i j := by
  rw [ip_eq,← integral_add_right_eq_self _ (nuc 0)]; /-> ⊢ ∫ (x : Space), ↑(gp i) (x + nuc 0) * ↑(gp j) (x + nuc 0) ∂volume = gS 0 i j -/ simp only [gp,gd,Gsh,gS,dot_eq,six (exP i) (exP j)]
lemma Kr.g {k K} (h:Kr k K) (i j u v) : h.B (ml (gp i) (gp j)) (ml (gp u) (gp v))=gS 0 i j*gS 0 u v*K (1/(ex i+ex j)+1/(ex u+ex v)) (∑ x ∈ Finset.range (3), ((ex i*ce i x+ex j*ce j x)*(1/(ex i+ex j))-(ex u*ce u x+ex v*ce v x)*(1/(ex u+ex v)))^2) := by
  have p (i j) := add_pos (exP i) (exP j)
  --> p : ∀ (i j : ℕ), 0 < ex i + ex j
  have e (a b c d e:ℝ) : exp a*b*(exp c*d)*e=exp a*exp c*(b*d*e) := by ring
  simp only [← ipg,ip_eq,h.eq,ml_ap]; simp only [gp,gd,GG (p _ _),e,integral_const_mul,intG (p _ _),(h.a.two (p _ _) (p _ _) _ _).2]
  congr 3; co; simp [sum_range_succ,cen]; ring
lemma xo4 (a b) : xo a b<4 := by unfold xo; omega
def Mv (e:Space≃ₗᵢ[ℝ]Space) (f g:DS) (c:ℝ) := ∀ x,f.1 (e x)=c*g.1 x
lemma Mv.ml {e f g u v c d} (a:Mv e f g c) (b:Mv e u v d) : Mv e (ml f u) (ml g v) (c*d) := fun x => by simp only [ml_ap,a x,b x]; /-> ⊢ c * ↑g x * (d * ↑v x) = c * d * (↑g x * ↑v x) -/ ring
lemma Mv.B {e f g u v c d k K} (a:Mv e f g c) (b:Mv e u v d) (h:Kr k K) : h.B f u=c*d*h.B g v := by
  rw [h.eq,h.eq,← integral_const_mul,Measure.volume_eq_prod,← (e.measurePreserving.prod e.measurePreserving).integral_comp (e.toHomeomorph.prodCongr e.toHomeomorph).measurableEmbedding]; refine integral_congr_ae (Filter.Eventually.of_forall fun z => ?_); (try dsimp only)
  --> z : Space × Space
  --> ⊢ ↑f (Prod.map (⇑e) (⇑e) z).1 * ↑u (Prod.map (⇑e) (⇑e) z).2 * k ‖(Prod.map (⇑e) (⇑e) z).1 - (Prod.map (⇑e) (⇑e) z).2‖ = c * d * (↑g z.1 * ↑v z.2 * k ‖z.1 - z.2‖)
  simp only [Prod.map,a _,b _,← map_sub,e.norm_map]; /-> ⊢ c * ↑g z.1 * (d * ↑v z.2) * k ‖z.1 - z.2‖ = c * d * (↑g z.1 * ↑v z.2 * k ‖z.1 - z.2‖) -/ ring
lemma tri {V:Type} [AddCommGroup V] [Module ℝ V] (n) (f:ℕ→ℕ→V) : ∑ p ∈ Finset.range (n), ∑ q ∈ Finset.range (n), f p q=∑ p ∈ Finset.range (n), ∑ q ∈ Finset.range (p+1), hf p q•(f p q+f q p) := by
  induction n with
  --> ⊢ ∑ p ∈ range 0, ∑ q ∈ range 0, f p q = ∑ p ∈ range 0, ∑ q ∈ range (p + 1), hf p q • (f p q + f q p)
  | zero => simp
  | succ n ih =>
    --> ih : ∑ p ∈ range n, ∑ q ∈ range n, f p q = ∑ p ∈ range n, ∑ q ∈ range (p + 1), hf p q • (f p q + f q p)
    --> ⊢ ∑ p ∈ range (n + 1), ∑ q ∈ range (n + 1), f p q = ∑ p ∈ range (n + 1), …
    rw [sum_range_succ (fun p => ∑ q ∈ Finset.range (p+1), hf p q•(f p q+f q p)),← ih]
    --> ⊢ … = ∑ p ∈ range n, ∑ q ∈ range n, f p q + ∑ q ∈ range (n + 1), hf n q • (f n q + f q n)
    have : ∑ q ∈ Finset.range (n), hf n q•(f n q+f q n)=∑ q ∈ Finset.range (n), (f n q+f q n) := by refine Finset.sum_congr rfl fun q hq => ?_; /-> q : ℕ;  hq : q ∈ range n  ⊢ hf n q • (f n q + f q n) = f n q + f q n -/ simp [hf,(mem_range.1 hq).ne']
    simp only [sum_range_succ,this,sum_add_distrib]; simp only [hf,if_true]; /-> ⊢ ∑ x ∈ range n, ∑ q ∈ range n, f x q + ∑ q ∈ range n, f n q + (∑ x ∈ range n, f x n + f n n) = ∑ x ∈ range n, ∑ q ∈ range n, f x q + (∑ q ∈ range n, f n q + ∑ x ∈ range n, f x n + (1 / 2) • (f n n + f n n)) -/ module
namespace Sd
def sao (S:Sd) (s p:ℕ) : DS := ∑ g ∈ Finset.range (4), ch s g•gp (S.gi p g)
def orb (S:Sd) (a:ℕ) : DS := ∑ p ∈ Finset.range (S.n), S.B a p•S.sao (S.ir a) p
def pr (S:Sd) (a b p:ℕ) : DS := ∑ q ∈ Finset.range (p+1), (hf p q*S.B a p*S.B b q)•ml (S.sao (S.ir a) p) (S.sao (S.ir b) q)
variable {S:Sd} (H:S.OK)
lemma ml_orb (a b) : ml (S.orb a) (S.orb b)=∑ p ∈ Finset.range (S.n), (S.pr a b p+S.pr b a p) := by
  unfold orb; rw [LinearMap.map_sum₂]; simp only [map_sum]; rw [tri]; simp only [pr,← sum_add_distrib]; refine Finset.sum_congr rfl fun p hp => Finset.sum_congr rfl fun q hq => ?_
  --> p : ℕ;  hp : p ∈ range S.n;  q : ℕ;  hq : q ∈ range (p + 1)
  --> ⊢ hf p q • ((ml (S.B a p • S.sao (S.ir a) p)) (S.B b q • S.sao (S.ir b) q) + (ml (S.B a q • S.sao (S.ir a) q)) (S.B b p • S.sao (S.ir b) p)) = (hf p q * S.B a p * S.B b q) • (ml (S.sao (S.ir a) p)) (S.sao (S.ir b) q) + (hf p q * S.B b p * S.B a q) • (ml (S.sao (S.ir b) p)) (S.sao (S.ir a) q)
  simp only [map_smul,LinearMap.smul_apply,mls (S.sao (S.ir b) p)]; /-> ⊢ hf p q • (S.B b q • S.B a p • … + S.B b p • S.B a q • (ml (S.sao (S.ir a) q)) (S.sao (S.ir b) p)) = (hf p q * S.B a p * S.B b q) • (ml (S.sao (S.ir a) p)) (S.sao (S.ir b) q) + (hf p q * S.B b p * S.B a q) • (ml (S.sao (S.ir a) q)) (S.sao (S.ir b) p) -/ module
include H
lemma OK.mv (h) (hh:h<4) : ∃ e:Space≃ₗᵢ[ℝ]Space,(∀ x,e x=mv h x) ∧ (∀ p<S.n,Mv e (gp (S.gi p h)) (gp (S.gi p 0)) 1) ∧ ∀ s<4,∀ p<S.n,Mv e (S.sao s p) (S.sao s p) (ch s h) := by
  obtain ⟨e,E⟩ := iso H.F h (by omega)
  --> e : Space ≃ₗᵢ[ℝ] Space;  E : ∀ (x : Space), e x = (Z.mv h) x
  have k (p) (hp:p<S.n) (x) (g) (hg:g<4) : (gp (S.gi p (xo g h))).1 (e x)=(gp (S.gi p g)).1 x := by
    have := H.f1 p hp g hg h hh
    --> this : exd (S.gi p (xo g h)) = exd (S.gi p g) ∧ ∀ i < 3, 3 * ce (S.gi p (xo g h)) i = ∑ j ∈ range 3, ms h i j * ce (S.gi p g) j
    simp only [gp,gd,G,ex,this.1,← mv_cen this.2,← E,← map_sub,e.norm_map]
  refine ⟨e,E,fun p hp x => ?_,fun s hs p hp x => ?_⟩
  --> p : ℕ;  hp : p < S.n;  x : Space  ⊢ ↑(gp (S.gi p h)) (e x) = 1 * ↑(gp (S.gi p 0)) x
  · rw [← k p hp x 0 (by omega),one_mul,show xo 0 h=h by unfold xo; /-> ⊢ (0 + h) % 2 + 2 * ((0 / 2 + h / 2) % 2) = h -/ omega]
  --> s : ℕ;  hs : s < 4;  p : ℕ;  hp : p < S.n;  x : Space  ⊢ ↑(S.sao s p) (e x) = ch s h * ↑(S.sao s p) x
  simp only [sao,sum_range_succ,sum_range_zero,zero_add,Submodule.coe_add,Submodule.coe_smul,Pi.add_apply,Pi.smul_apply]
  --> ⊢ ch s 0 • ↑(gp (S.gi p 0)) (e x) + ch s 1 • ↑(gp (S.gi p 1)) (e x) + ch s 2 • ↑(gp (S.gi p 2)) (e x) + ch s 3 • ↑(gp (S.gi p 3)) (e x) = ch s h * (ch s 0 • ↑(gp (S.gi p 0)) x + ch s 1 • ↑(gp (S.gi p 1)) x + ch s 2 • ↑(gp (S.gi p 2)) x + ch s 3 • ↑(gp (S.gi p 3)) x)
  rw [← k p hp x 0 (by omega),← k p hp x 1 (by omega),← k p hp x 2 (by omega),← k p hp x 3 (by omega)]
  --> ⊢ … = ch s h * (ch s 0 • ↑(gp (S.gi p (xo 0 h))) (e x) + ch s 1 • ↑(gp (S.gi p (xo 1 h))) (e x) + ch s 2 • ↑(gp (S.gi p (xo 2 h))) (e x) + ch s 3 • ↑(gp (S.gi p (xo 3 h))) (e x))
  interval_cases s <;> interval_cases h <;> simp [xo,ch] <;> ring
lemma OK.orbmv (h) (hh:h<4) {a} (ha:a<S.M) (x) : (S.orb a).1 (Z.mv h x)=ch (S.ir a) h*(S.orb a).1 x := by
  obtain ⟨e,E,_,k⟩ := H.mv h hh
  --> e : Space ≃ₗᵢ[ℝ] Space;  E : ∀ (x : Space), e x = (Z.mv h) x
  --> left✝ : ∀ p < S.n, Mv e (gp (S.gi p h)) (gp (S.gi p 0)) 1
  --> k : ∀ s < 4, ∀ p < S.n, Mv e (S.sao s p) (S.sao s p) (ch s h)
  simp [orb,← E,mul_sum]; refine Finset.sum_congr rfl fun p hp => ?_; rw [k _ (H.f0 a ha) p (mem_range.1 hp) x]; /-> p : ℕ;  hp : p ∈ range S.n  ⊢ S.B a p * (ch (S.ir a) h * ↑(S.sao (S.ir a) p) x) = ch (S.ir a) h * (S.B a p * ↑(S.sao (S.ir a) p) x) -/ ring
lemma OK.ip0 {s t p q} (hs:s<4) (ht:t<4) (hp:p<S.n) (hq:q<S.n) (n:s≠t) : ip (S.sao s p) (S.sao t q)=0 := by
  have k (h) (hh:h<4) : ip (S.sao s p) (S.sao t q)=ch s h*ch t h*ip (S.sao s p) (S.sao t q) := by
    obtain ⟨e,_,_,k⟩ := H.mv h hh
    --> e : Space ≃ₗᵢ[ℝ] Space;  left✝¹ : ∀ (x : Space), e x = (Z.mv h) x
    --> left✝ : ∀ p < S.n, Mv e (gp (S.gi p h)) (gp (S.gi p 0)) 1
    --> k : ∀ s < 4, ∀ p < S.n, Mv e (S.sao s p) (S.sao s p) (ch s h)
    rw [ip_eq,← integral_const_mul,← e.measurePreserving.integral_comp e.toHomeomorph.measurableEmbedding]; refine integral_congr_ae (Filter.Eventually.of_forall fun x => ?_); (try dsimp only); rw [k s hs p hp x,k t ht q hq x]; /-> x : Space  ⊢ ch s h * ↑(S.sao s p) x * (ch t h * ↑(S.sao t q) x) = ch s h * ch t h * (↑(S.sao s p) x * ↑(S.sao t q) x) -/ ring
  have a := k 1 (by omega); have b := k 2 (by omega)
  --> a : (ip (S.sao s p)) (S.sao t q) = ch s 1 * ch t 1 * (ip (S.sao s p)) (S.sao t q)
  --> b : (ip (S.sao s p)) (S.sao t q) = ch s 2 * ch t 2 * (ip (S.sao s p)) (S.sao t q)
  generalize ip _ _=z at a b ⊢
  --> z : ℝ;  a : z = ch s 1 * ch t 1 * z;  b : z = ch s 2 * ch t 2 * z  ⊢ z = 0
  interval_cases s <;> interval_cases t <;> norm_num [ch] at a b n <;> linarith
lemma OK.on {a b} (ha:a<S.M) (hb:b<S.M) : ip (S.orb a) (S.orb b)=dl a b := by
  let v (s) (c:ℕ→ℝ) : DS := ∑ p ∈ Finset.range (S.n), c p•S.sao s p
  have ss (s p q) : ip (S.sao s p) (S.sao s q)=S.SS s p q := by unfold sao; rw [bL]; /-> ⊢ ∑ i ∈ range 4, ch s i * (ip (gp (S.gi p i))) (∑ g ∈ range 4, ch s g • gp (S.gi q g)) = S.SS s p q -/ simp only [bR,ipg,SS,mul_sum,mul_assoc]
  let o (a) := v (S.ir a) (S.O a)
  have n (a) : ip (o a) (o a)=S.ON a := by simp only [o,v]; rw [bR]; /-> ⊢ ∑ i ∈ range S.n, S.O a i * (ip (∑ p ∈ range S.n, S.O a p • S.sao (S.ir a) p)) (S.sao (S.ir a) i) = S.ON a -/ simp only [bL,ss,ON]
  have z (a b) (ha:a<S.M) (hb:b<S.M) (n:S.ir a≠S.ir b) : ip (o a) (o b)=0 := by
    simp only [o,v]; rw [bL]; simp only [bR,mul_sum]
    --> ⊢ ∑ x ∈ range S.n, ∑ i ∈ range S.n, S.O a x * (S.O b i * (ip (S.sao (S.ir a) x)) (S.sao (S.ir b) i)) = 0
    exact sum_eq_zero fun p hp => sum_eq_zero fun q hq => by simp [H.ip0 (H.f0 a ha) (H.f0 b hb) (mem_range.1 hp) (mem_range.1 hq) n]
  have r (a) : o a=v (S.ir a) (S.B0 a)-∑ b ∈ Finset.range (a), (if S.ir b=S.ir a then (∑ q ∈ Finset.range (S.n), S.O b q*S.SB a q)/S.ON b else 0)•o b := by
    have sb (x y:ℝ) (f:DS) : (x-y)•f=x•f-y•f := sub_smul x y f
    simp only [o,v,H.o a,sb,sum_sub_distrib,Finset.sum_smul,Finset.smul_sum]; congr 1; rw [sum_comm]; refine Finset.sum_congr rfl fun b hb => Finset.sum_congr rfl fun p hp => ?_
    --> hb✝ : b✝ < S.M;  hb : b ∈ range a;  p : ℕ;  hp : p ∈ range S.n
    --> ⊢ (if S.ir b = S.ir a then (… / ∑ q ∈ range S.n, S.O b q * ∑ r ∈ range S.n, S.O b r * S.SS (S.ir b) r q) * S.O b p else 0) • S.sao (S.ir a) p = (if S.ir b = S.ir a then (∑ q ∈ range S.n, S.O b q * S.SB a q) / S.ON b else 0) • S.O b p • S.sao (S.ir b) p
    split_ifs with h; rw [mul_smul,ON,h]; /-> h : ¬S.ir b = S.ir a  ⊢ 0 • S.sao (S.ir a) p = 0 • S.O b p • S.sao (S.ir b) p -/ simp
  have k (a) : a<S.M → ∀ b<a,ip (o a) (o b)=0 := by
    induction a using Nat.strong_induction_on with | _ a ih =>
    --> ih : ∀ m < a, m < S.M → ∀ b < m, (ip (o m)) (o b) = 0
    intro ha b hb
    --> hb✝ : b✝ < S.M;  ha : a < S.M;  hb : b < a
    by_cases e:S.ir a=S.ir b; swap; /-> e : ¬S.ir a = S.ir b -/ exact z a b ha (by omega) e
    --> e : S.ir a = S.ir b
    rw [r a,map_sub,LinearMap.sub_apply,bL ip _ (range a),sum_eq_single_of_mem b (mem_range.2 hb)]
    --> ⊢ (ip (v (S.ir a) (S.B0 a))) (o b) - (if S.ir b = S.ir a then (∑ q ∈ range S.n, S.O b q * S.SB a q) / S.ON b else 0) * (ip (o b)) (o b) = 0
    · rw [if_pos e.symm,n,div_mul_cancel₀ _ (H.f7 b (by omega)).ne']; simp only [o,v]; rw [bR]; /-> ⊢ ∑ i ∈ range S.n, S.O b i * (ip (∑ p ∈ range S.n, S.B0 a p • S.sao (S.ir a) p)) (S.sao (S.ir b) i) - ∑ q ∈ range S.n, S.O b q * S.SB a q = 0 -/ simp only [bL,SB,e,ss,sub_self]
    --> ⊢ ∀ b_1 ∈ range a, b_1 ≠ b → (if S.ir b_1 = S.ir a then (∑ q ∈ range S.n, S.O b_1 q * S.SB a q) / S.ON b_1 else 0) * (ip (o b_1)) (o b) = 0
    intro c hc ne; have hc := mem_range.1 hc
    --> c : ℕ;  hc✝ : c ∈ range a;  ne : c ≠ b;  hc : c < a
    --> ⊢ (if S.ir c = S.ir a then (∑ q ∈ range S.n, S.O c q * S.SB a q) / S.ON c else 0) * (ip (o c)) (o b) = 0
    rcases ne.lt_or_gt with l|l
    --> l : c < b
    · rw [ips,ih b hb (by omega) c l,mul_zero]
    --> l : b < c
    · rw [ih c hc (by omega) b l,mul_zero]
  have e (a) : S.orb a=(√(S.ON a))⁻¹•o a := by simp only [orb,o,v,B,smul_sum,smul_smul,div_eq_inv_mul]
  simp only [e,map_smul,LinearMap.smul_apply,smul_eq_mul,dl]
  --> ⊢ (√(S.ON b))⁻¹ * ((√(S.ON a))⁻¹ * (ip (o a)) (o b)) = if a = b then 1 else 0
  rcases lt_trichotomy a b with l|rfl|l
  --> l : a < b
  · rw [ips,k b hb a l]; /-> ⊢ (√(S.ON b))⁻¹ * ((√(S.ON a))⁻¹ * 0) = if a = b then 1 else 0 -/ simp [l.ne]
  --> hb : a < S.M  ⊢ (√(S.ON a))⁻¹ * ((√(S.ON a))⁻¹ * (ip (o a)) (o a)) = if a = a then 1 else 0
  · have := H.f7 a ha; rw [n,← mul_assoc,← mul_inv,mul_self_sqrt this.le]; /-> this : 0 < S.ON a  ⊢ (S.ON a)⁻¹ * S.ON a = if a = a then 1 else 0 -/ simp [this.ne']
  --> l : b < a
  · rw [k a ha b l]; simp [l.ne']
variable {k:ℝ→ℝ} (K:Kr k S.kern)
lemma OK.e4 {s t u v p q r w} (hs:s<4) (ht:t<4) (hu:u<4) (hv:v<4) (hp:p<S.n) (hq:q<S.n) (hr:r<S.n) (hw:w<S.n) :
    K.B (ml (S.sao s p) (S.sao t q)) (ml (S.sao u r) (S.sao v w))=(if xo s t=xo u v then 1 else 0)*4*∑ g ∈ Finset.range (4), ch t g*∑ h ∈ Finset.range (4), ch u h*∑ l ∈ Finset.range (4), ch v l*S.raw p q r w g h l := by
  trans (∑ g ∈ Finset.range (4), ch s g*(ch t g*(ch u g*ch v g)))*K.B (ml (gp (S.gi p 0)) (S.sao t q)) (ml (S.sao u r) (S.sao v w))
  --> ⊢ … = (∑ g ∈ range 4, ch s g * (ch t g * (ch u g * ch v g))) * (K.B ((ml (gp (S.gi p 0))) (S.sao t q))) ((ml (S.sao u r)) (S.sao v w))
  · rw [sao,LinearMap.map_sum₂,LinearMap.map_sum₂,sum_mul]; refine Finset.sum_congr rfl fun g hg => ?_
    --> g : ℕ;  hg : g ∈ range 4
    --> ⊢ (K.B ((ml (ch s g • gp (S.gi p g))) (S.sao t q))) ((ml (S.sao u r)) (S.sao v w)) = … * …
    obtain ⟨e,_,a,b⟩ := H.mv g (mem_range.1 hg)
    --> e : Space ≃ₗᵢ[ℝ] Space;  left✝ : ∀ (x : Space), e x = (Z.mv g) x
    --> a : ∀ p < S.n, Mv e (gp (S.gi p g)) (gp (S.gi p 0)) 1
    --> b : ∀ s < 4, ∀ p < S.n, Mv e (S.sao s p) (S.sao s p) (ch s g)
    simp only [map_smul,LinearMap.smul_apply,smul_eq_mul]
    --> ⊢ ch s g * (K.B ((ml (gp (S.gi p g))) (S.sao t q))) ((ml (S.sao u r)) (S.sao v w)) = …
    rw [((a p hp).ml (b t ht q hq)).B ((b u hu r hr).ml (b v hv w hw))]; /-> ⊢ ch s g * (1 * ch t g * (ch u g * ch v g) * …) = ch s g * (ch t g * (ch u g * ch v g)) * (K.B ((ml (gp (S.gi p 0))) (S.sao t q))) ((ml (S.sao u r)) (S.sao v w)) -/ ring
  --> ⊢ (∑ g ∈ range 4, ch s g * (ch t g * (ch u g * ch v g))) * (K.B ((ml (gp (S.gi p 0))) (S.sao t q))) ((ml (S.sao u r)) (S.sao v w)) = …
  congr 1
  --> ⊢ ∑ g ∈ range 4, ch s g * (ch t g * (ch u g * ch v g)) = (if xo s t = xo u v then 1 else 0) * 4
  · skip
    have : ∀ s<4,∀ t<4,∀ u<4,∀ v<4,(let c (s g:ℕ):ℤ := if (s%2*(g%2)+s/2*(g/2))%2=0 then 1 else -1; ∑ g ∈ Finset.range (4), c s g*(c t g*(c u g*c v g)))=(if xo s t=xo u v then 1 else 0)*4 := by decide +kernel
    have := congrArg (Int.cast (R:=ℝ)) (this s hs t ht u hu v hv)
    --> this : ↑… = ↑((if xo s t = xo u v then 1 else 0) * 4)
    push_cast at this; /-> this : ∑ x ∈ range 4, (if (s % 2 * (x % 2) + s / 2 * (x / 2)) % 2 = 0 then 1 else -1) * ((if (t % 2 * (x % 2) + t / 2 * (x / 2)) % 2 = 0 then 1 else -1) * ((if (u % 2 * (x % 2) + u / 2 * (x / 2)) % 2 = 0 then 1 else -1) * if (v % 2 * (x % 2) + v / 2 * (x / 2)) % 2 = 0 then 1 else -1)) = (if xo s t = xo u v then 1 else 0) * 4 -/ exact this
  --> ⊢ (K.B ((ml (gp (S.gi p 0))) (S.sao t q))) ((ml (S.sao u r)) (S.sao v w)) = ∑ g ∈ range 4, ch t g * ∑ h ∈ range 4, ch u h * ∑ l ∈ range 4, ch v l * S.raw p q r w g h l
  rw [sao,map_sum,LinearMap.map_sum₂]; refine Finset.sum_congr rfl fun g hg => ?_; simp only [map_smul,LinearMap.smul_apply,smul_eq_mul]; congr 1
  --> g : ℕ;  hg : g ∈ range 4
  --> ⊢ (K.B ((ml (gp (S.gi p 0))) (gp (S.gi q g)))) ((ml (S.sao u r)) (S.sao v w)) = …
  rw [sao,LinearMap.map_sum₂,map_sum]; refine Finset.sum_congr rfl fun h hh => ?_; simp only [sao,map_sum,map_smul,LinearMap.smul_apply,smul_eq_mul,K.g]; rw [mul_sum]; refine Finset.sum_congr rfl fun l hl => ?_; /-> h : ℕ;  hh : h ∈ range 4;  l : ℕ;  hl : l ∈ range 4  ⊢ (long) -/ exact mul_left_comm _ _ _
lemma OK.half {a b c d} (ha:a<S.M) (hb:b<S.M) (hc:c<S.M) (hd:d<S.M) :
    ∑ p ∈ Finset.range (S.n), ∑ r ∈ Finset.range (p+1), hf p r*K.B (S.pr a b p) (S.pr c d r+S.pr d c r)=(if xo (S.ir a) (S.ir b)=xo (S.ir c) (S.ir d) then 1 else 0)*(4*∑ p ∈ Finset.range (S.n), S.B a p*S.T4 (S.zi c d) b p) := by
  have x (a b) : xo a b=xo b a := by simp only [xo,add_comm]
  rw [← mul_assoc,mul_sum]; refine Finset.sum_congr rfl fun p hp => ?_; have hp := mem_range.1 hp
  --> p : ℕ;  hp✝ : p ∈ range S.n;  hp : p < S.n  ⊢ … = … * 4 * (S.B a p * S.T4 (S.zi c d) b p)
  conv_lhs => rw [pr]; simp only [bL,mul_sum]; rw [sum_comm]
  --> ⊢ ∑ y ∈ range (p + 1), ∑ x ∈ range (p + 1), hf p x * (hf p y * S.B a p * S.B b y * (K.B ((ml (S.sao (S.ir a) p)) (S.sao (S.ir b) y))) (S.pr c d x + S.pr d c x)) = …
  simp only [T4,mul_sum]; refine Finset.sum_congr rfl fun q hq => ?_; have hq := mem_range.1 hq
  --> q : ℕ;  hq✝ : q ∈ range (p + 1);  hq : q < p + 1
  --> ⊢ ∑ x ∈ range (p + 1), hf p x * (hf p q * S.B a p * S.B b q * (K.B ((ml (S.sao (S.ir a) p)) (S.sao (S.ir b) q))) (S.pr c d x + S.pr d c x)) = … * (S.B a p * (S.B b q * S.T3 (S.zi c d) (S.ir b) (S.o2 p + q)))
  have u := H.f2 p hp q hq; have u2 := (u 0 (by omega) 0 (by omega)).1
  --> u : ∀ r < p + 1, ∀ w < r + 1, S.u2 (S.o2 p + q) = p ∧ S.u3 (S.o3 (S.o2 p + q) + r) = S.o2 p + q ∧ S.u4 (S.o4 (S.o3 (S.o2 p + q) + r) + w) = S.o3 (S.o2 p + q) + r
  --> u2 : S.u2 (S.o2 p + q) = p
  have t (g) : S.T2 (S.o2 p+q) g (S.zi c d)=∑ r ∈ Finset.range (p+1), (S.B c r*S.T1 (S.o3 (S.o2 p+q)+r) g (S.ir c) d+S.B d r*S.T1 (S.o3 (S.o2 p+q)+r) g (S.ir d) c) := by
    rcases H.f3 c hc d hd with h|h <;> simp only [T2,h.1,h.2,u2]
    --> h : S.sa (S.zi c d) = d ∧ S.sb (S.zi c d) = c
    --> ⊢ ∑ x ∈ range (p + 1), (S.B d x * S.T1 (S.o3 (S.o2 p + q) + x) g (S.ir d) c + S.B c x * S.T1 (S.o3 (S.o2 p + q) + x) g (S.ir c) d) = …
    refine Finset.sum_congr rfl fun r hr => ?_; /-> r : ℕ;  hr : r ∈ range (p + 1)  ⊢ … + S.B c r * S.T1 (S.o3 (S.o2 p + q) + r) g (S.ir c) d = S.B c r * S.T1 (S.o3 (S.o2 p + q) + r) g (S.ir c) d + S.B d r * S.T1 (S.o3 (S.o2 p + q) + r) g (S.ir d) c -/ ring
  simp only [T3,t,mul_sum]; rw [sum_comm]; refine Finset.sum_congr rfl fun r hr => ?_; have hr := mem_range.1 hr
  --> r : ℕ;  hr✝ : r ∈ range (p + 1);  hr : r < p + 1
  --> ⊢ hf p r * (hf p q * S.B a p * S.B b q * … (S.pr c d r + S.pr d c r)) = ∑ x ∈ range 4, … * (S.B a p * (S.B b q * (ch (S.ir b) x * (S.B c r * S.T1 (S.o3 (S.o2 p + q) + r) x (S.ir c) d + S.B d r * S.T1 (S.o3 (S.o2 p + q) + r) x (S.ir d) c))))
  have u3 := (u r hr 0 (by omega)).2.1
  --> u3 : S.u3 (S.o3 (S.o2 p + q) + r) = S.o2 p + q
  have e {c d} (hc:c<S.M) (hd:d<S.M) : hf p q*hf p r*K.B (ml (S.sao (S.ir a) p) (S.sao (S.ir b) q)) (S.pr c d r)=∑ g ∈ Finset.range (4), (if xo (S.ir a) (S.ir b)=xo (S.ir c) (S.ir d) then 1 else 0)*4*ch (S.ir b) g*S.B c r*S.T1 (S.o3 (S.o2 p+q)+r) g (S.ir c) d := by
    simp only [pr,bR,T1,u3,Nat.add_sub_cancel_left,mul_sum]; rw [sum_comm]; refine Finset.sum_congr rfl fun w hw => ?_; have hw := mem_range.1 hw
    --> w : ℕ;  hw✝ : w ∈ range (r + 1);  hw : w < r + 1
    --> ⊢ hf p q * hf p r * (hf r w * S.B c r * S.B d w * … ((ml (S.sao (S.ir c) r)) (S.sao (S.ir d) w))) = ∑ x ∈ range 4, … * ch (S.ir b) x * S.B c r * (S.B d w * S.R1 (S.o4 (S.o3 (S.o2 p + q) + r) + w) x (S.ir c) (S.ir d))
    rw [H.e4 K (H.f0 a ha) (H.f0 b hb) (H.f0 c hc) (H.f0 d hd) hp (by omega) (by omega) (by omega),mul_sum,mul_sum,mul_sum]; refine Finset.sum_congr rfl fun g hg => ?_
    --> g : ℕ;  hg : g ∈ range 4
    --> ⊢ hf p q * hf p r * (hf r w * S.B c r * S.B d w * (… * (ch (S.ir b) g * ∑ h ∈ range 4, ch (S.ir c) h * ∑ l ∈ range 4, ch (S.ir d) l * S.raw p q r w g h l))) = (if xo (S.ir a) (S.ir b) = xo (S.ir c) (S.ir d) then 1 else 0) * 4 * ch (S.ir b) g * S.B c r * (S.B d w * S.R1 (S.o4 (S.o3 (S.o2 p + q) + r) + w) g (S.ir c) (S.ir d))
    simp only [R1,WT,R0,(u r hr w hw).2.2,u3,u2,Nat.add_sub_cancel_left]; /-> ⊢ … = … * (S.B d w * (hf p q * hf p r * hf r w * ∑ h ∈ range 4, ch (S.ir c) h * ∑ l ∈ range 4, ch (S.ir d) l * S.raw p q r w g h l)) -/ ring
  rw [show ∀ z:ℝ,hf p r*(hf p q*S.B a p*S.B b q*z)=S.B a p*S.B b q*(hf p q*hf p r*z) from fun z => by ring,map_add,mul_add,e hc hd,e hd hc,x (S.ir d),← sum_add_distrib,mul_sum]; refine Finset.sum_congr rfl fun g hg => ?_; /-> g : ℕ;  hg : g ∈ range 4  ⊢ (long) -/ ring
lemma OK.eri {a b c d} (ha:a<S.M) (hb:b<S.M) (hc:c<S.M) (hd:d<S.M) :
    K.B (ml (S.orb a) (S.orb b)) (ml (S.orb c) (S.orb d))=if xo (S.ir a) (S.ir b)=xo (S.ir c) (S.ir d) then S.eri a b c d else 0 := by
  have x (a b) : xo a b=xo b a := by simp only [xo,add_comm]
  have := congr($(H.half K ha hb hc hd)+$(H.half K hb ha hc hd)+$(H.half K hc hd ha hb)+$(H.half K hd hc ha hb))
  refine Eq.trans ?_ (this.trans ?_)
  --> ⊢ … = ∑ p ∈ range S.n, ∑ r ∈ range (p + 1), hf p r * (K.B (S.pr a b p)) (S.pr c d r + S.pr d c r) + ∑ p ∈ range S.n, ∑ r ∈ range (p + 1), hf p r * (K.B (S.pr b a p)) (S.pr c d r + S.pr d c r) + ∑ p ∈ range S.n, ∑ r ∈ range (p + 1), hf p r * (K.B (S.pr c d p)) (S.pr a b r + S.pr b a r) + ∑ p ∈ range S.n, ∑ r ∈ range (p + 1), hf p r * (K.B (S.pr d c p)) (S.pr a b r + S.pr b a r)
  · rw [ml_orb,ml_orb,LinearMap.map_sum₂]; simp only [map_sum]; rw [tri]; simp only [← sum_add_distrib]; refine Finset.sum_congr rfl fun p hp => Finset.sum_congr rfl fun r hr => ?_
    --> p : ℕ;  hp : p ∈ range S.n;  r : ℕ;  hr : r ∈ range (p + 1)
    --> ⊢ hf p r • ((K.B (S.pr a b p + S.pr b a p)) (S.pr c d r + S.pr d c r) + (K.B (S.pr a b r + S.pr b a r)) (S.pr c d p + S.pr d c p)) = … + … + … + …
    rw [K.s (S.pr a b r+_)]; simp only [map_add,LinearMap.add_apply,smul_eq_mul]; ring
  simp only [Sd.eri,T5,zi,x (S.ir b) (S.ir a),x (S.ir d) (S.ir c)]
  by_cases h:xo (S.ir a) (S.ir b)=xo (S.ir c) (S.ir d)
  --> h : xo (S.ir a) (S.ir b) = xo (S.ir c) (S.ir d)  ⊢ (long)
  · simp [h]
  --> h : ¬xo (S.ir a) (S.ir b) = xo (S.ir c) (S.ir d)  ⊢ (long)
  · simp [h,Ne.symm h]
end Sd
lemma one2 (hF:Facts) {f:Fn} (s:ContDiff ℝ (⊤:ℕ∞) f) (c:HasCompactSupport f) :
    ∑ a ∈ Finset.range (ML), ∑ b ∈ Finset.range (ML), CC a b*((∫ x,(sL.orb a).1 x*f x)*(∫ x,(sL.orb b).1 x*f x))≤(∑ i,∫ x,D1 i f x^2)/2-(∑ n ∈ Finset.range (6), ∫ x,f x^2/‖x-nuc n‖)+0.71*∫ x,f x^2 := by
  let u : DS := ⟨f,Dec.cc s.continuous c⟩
  have h := sum_le_sum fun n (h:n∈range 6) => one1 hF s c n (mem_range.1 h)
  --> h : ∑ i ∈ range 6, ∑ a ∈ range nG, ∑ b ∈ range nG, (∫ (x : Space), f x * ↑(gp a) x) * oC (pmi i a) (pmi i b) * ∫ (x : Space), f x * ↑(gp b) x ≤ ∑ i ∈ range 6, (((∑ i, ∫ (x : Space), D1 i f x ^ 2) / 2 - 6 * ∫ (x : Space), f x ^ 2 / ‖x - nuc i‖) + 0.71 * ∫ (x : Space), f x ^ 2)
  have b (g:DS) : ∫ x,f x*g.1 x=ip u g := (ip_eq u g).symm
  have e (a) : ∫ x,(sL.orb a).1 x*f x=∑ i ∈ Finset.range (nG), oB a i*ip u (gp i) := by
    simp only [mul_comm _ (f _),b]; simp only [Sd.orb,Sd.sao,bR,oB,sum_mul]; rw [sum_comm]; refine Finset.sum_congr rfl fun p hp => ?_
    --> p : ℕ;  hp : p ∈ range nL
    --> ⊢ sL.B a p * ∑ i ∈ range 4, ch (sL.ir a) i * (ip u) (gp (sL.gi p i)) = ∑ x ∈ range nG, (BL a p * ∑ g ∈ range 4, ch (irL a) g * dl (giL p g) x) * (ip u) (gp x)
    simp only [mul_assoc,← mul_sum]; congr 1; simp only [sum_mul]; rw [sum_comm]; refine Finset.sum_congr rfl fun g hg => ?_
    --> g : ℕ;  hg : g ∈ range 4
    --> ⊢ ch (sL.ir a) g * (ip u) (gp (sL.gi p g)) = ∑ x ∈ range nG, ch (irL a) g * dl (giL p g) x * (ip u) (gp x)
    simp only [mul_assoc,← mul_sum]; rw [dsum (mem_range.2 (hF.2.2.2.2.2.2.2.2.2.2.2.2.2.2.2.2.2.2.2.2.1 p (mem_range.1 hp) g (mem_range.1 hg)))]; /-> ⊢ ch (sL.ir a) g * (ip u) (gp (sL.gi p g)) = ch (irL a) g * (ip u) (gp (giL p g)) -/ rfl
  have p := hF.2.2.2.2.2.2.2.2.2.2.2.2.2.2.2.2.2.2.2.2.2.2.2.1 fun i => ip u (gp i)
  --> p : 0 ≤ ∑ i ∈ range nG, ∑ j ∈ range nG, (ip u) (gp i) * (fun i j => (∑ n ∈ range 6, oC (pmi n i) (pmi n j)) / 6 - ∑ a ∈ range ML, oB a i * oCB a j) i j * (ip u) (gp j)
  simp only [mul_sub,sub_mul,sum_sub_distrib,sub_nonneg] at p
  --> p : ∑ x ∈ range nG, ∑ x_1 ∈ range nG, ((ip u) (gp x) * ∑ a ∈ range ML, oB a x * oCB a x_1) * (ip u) (gp x_1) ≤ ∑ x ∈ range nG, ∑ x_1 ∈ range nG, (ip u) (gp x) * ((∑ n ∈ range 6, oC (pmi n x) (pmi n x_1)) / 6) * (ip u) (gp x_1)
  refine le_trans (le_of_eq ?_) (p.trans (le_trans (le_of_eq ?_) ((div_le_div_of_nonneg_right h (c:=6) (by norm_num)).trans (le_of_eq ?_))))
  --> ⊢ … = ∑ x ∈ range nG, ∑ x_1 ∈ range nG, ((ip u) (gp x) * ∑ a ∈ range ML, oB a x * oCB a x_1) * (ip u) (gp x_1)
  · simp only [e,oCB,mul_sum,sum_mul]; simp only [sum_comm (s:=range ML) (t:=range nG)]; rw [sum_comm]; refine Finset.sum_congr rfl fun i hi => Finset.sum_congr rfl fun j hj => Finset.sum_congr rfl fun a ha => Finset.sum_congr rfl fun d hd => ?_; /-> i : ℕ;  hi : i ∈ range nG;  j : ℕ;  hj : j ∈ range nG;  a : ℕ;  ha : a ∈ range ML;  d : ℕ;  hd : d ∈ range ML  ⊢ CC a d * (oB a i * (ip u) (gp i) * (oB d j * (ip u) (gp j))) = (ip u) (gp i) * (oB a i * (CC a d * oB d j)) * (ip u) (gp j) -/ ring
  --> ⊢ ∑ x ∈ range nG, ∑ x_1 ∈ range nG, (ip u) (gp x) * ((∑ n ∈ range 6, oC (pmi n x) (pmi n x_1)) / 6) * (ip u) (gp x_1) = (∑ i ∈ range 6, ∑ a ∈ range nG, ∑ b ∈ range nG, (∫ (x : Space), f x * ↑(gp a) x) * oC (pmi i a) (pmi i b) * ∫ (x : Space), f x * ↑(gp b) x) / 6
  · simp only [b,sum_div,mul_sum,sum_mul]; simp only [sum_comm (s:=range 6) (t:=range nG)]; refine Finset.sum_congr rfl fun i hi => Finset.sum_congr rfl fun j hj => Finset.sum_congr rfl fun a ha => ?_; /-> i : ℕ;  hi : i ∈ range nG;  j : ℕ;  hj : j ∈ range nG;  a : ℕ;  ha : a ∈ range 6  ⊢ (ip u) (gp i) * (oC (pmi a i) (pmi a j) / 6) * (ip u) (gp j) = (ip u) (gp i) * oC (pmi a i) (pmi a j) * (ip u) (gp j) / 6 -/ ring
  --> ⊢ (∑ i ∈ range 6, ((… - 6 * ∫ (x : Space), f x ^ 2 / ‖x - nuc i‖) + 0.71 * ∫ (x : Space), f x ^ 2)) / 6 = ((∑ i, ∫ (x : Space), D1 i f x ^ 2) / 2 - …) + 0.71 * ∫ (x : Space), f x ^ 2
  · simp only [sum_range_succ,sum_range_zero]; ring

end Z
end
noncomputable section namespace Z open MeasureTheory Numerics Finset Filter Topology open Real hiding sqrt open scoped RealInnerProductSpace set_option maxHeartbeats 400000 set_option maxRecDepth 10000
abbrev M2 := ℕ→ℕ→ℝ
abbrev M4 := ℕ→ℕ→M2
def An (x:M2) := ∀ a b,x b a= -x a b
structure Anti (t:M4) : Prop where
  p : ∀ a b c d,t b a c d= -t a b c d
  q : ∀ a b c d,t a c b d= -t a b c d
  r : ∀ a b c d,t a b d c= -t a b c d
def sl (t:M4) (c d:ℕ) : M2 := fun a b => t a b c d
lemma Anti.an {t} (h:Anti t) (c d) : An (sl t c d) := fun a b => h.p a b c d
lemma sw3 (A B C:Finset ℕ) (f:ℕ→M2) : ∑ a∈A,∑ b∈B,∑ c∈C,f a b c=∑ c∈C,∑ a∈A,∑ b∈B,f a b c := (sum_congr rfl fun _ _ => sum_comm).trans sum_comm
lemma sw4 (A B C D:Finset ℕ) (f:M4) : ∑ a∈A,∑ b∈B,∑ c∈C,∑ d∈D,f a b c d=∑ c∈C,∑ d∈D,∑ a∈A,∑ b∈B,f a b c d := by
  rw [sw3]; refine Finset.sum_congr rfl fun c hc => ?_; rw [sw3]
def qq (n:ℕ) (K:M4) (x y:M2) := ∑ a ∈ Finset.range (n), ∑ b ∈ Finset.range (n), ∑ e ∈ Finset.range (n), ∑ f ∈ Finset.range (n), x a b*K a b e f*y e f
def lq (A:M2) (m n:ℕ) (x y:M2) := ∑ b ∈ Finset.range (n), ∑ a ∈ Finset.range (m), ∑ e ∈ Finset.range (m), x a b*A a e*y e b
def nn (n:ℕ) (x y:M2) := ∑ a ∈ Finset.range (n), ∑ b ∈ Finset.range (n), x a b*y a b
def N4 (n:ℕ) (x y:M4) := ∑ a ∈ Finset.range (n), ∑ b ∈ Finset.range (n), ∑ c ∈ Finset.range (n), ∑ d ∈ Finset.range (n), x a b c d*y a b c d
def bq (S:Sd) (K:ℕ→M2) (x y:M2) := ∑ s ∈ Finset.range (4), ∑ p ∈ Finset.range (S.np s), ∑ q ∈ Finset.range (S.np s), x (S.pa s p) (S.pb s p)*K s p q*y (S.pa s q) (S.pb s q)
def bk (S:Sd) (K:M4) (s p q:ℕ) := K (S.pa s p) (S.pb s p) (S.pa s q) (S.pb s q)
def LF (A:M2) : M4 := fun a b e f => A a e*dl b f+dl a e*A b f-A a f*dl b e-dl a f*A b e
lemma qsl {x} (h:An x) (n K y) : qq n (fun a b => K b a) x y= -qq n K x y := by
  unfold qq; rw [sum_comm]; simp only [← sum_neg_distrib]; refine Finset.sum_congr rfl fun a ha => Finset.sum_congr rfl fun b hb => Finset.sum_congr rfl fun e he => Finset.sum_congr rfl fun f hf => ?_; rw [h a b]; /-> a : ℕ;  ha : a ∈ range n;  b : ℕ;  hb : b ∈ range n;  e : ℕ;  he : e ∈ range n;  f : ℕ;  hf : f ∈ range n  ⊢ -x a b * K a b e f * y e f = -(x a b * K a b e f * y e f) -/ ring
lemma qsr {y} (h:An y) (n K x) : qq n (fun a b e f => K a b f e) x y= -qq n K x y := by
  simp only [qq,← sum_neg_distrib]; refine Finset.sum_congr rfl fun a ha => Finset.sum_congr rfl fun b hb => ?_; rw [sum_comm]; refine Finset.sum_congr rfl fun e he => Finset.sum_congr rfl fun f hf => ?_; rw [h e f]; /-> a : ℕ;  ha : a ∈ range n;  b : ℕ;  hb : b ∈ range n;  e : ℕ;  he : e ∈ range n;  f : ℕ;  hf : f ∈ range n  ⊢ x a b * K a b e f * -y e f = -(x a b * K a b e f * y e f) -/ ring
lemma qLF {x y} (h:An x) (k:An y) (n A) : qq n (LF A) x y=4*lq A n n x y := by
  have a : qq n (fun a b e f => A a e*dl b f) x y=lq A n n x y := by
    unfold qq lq; rw [sum_comm]; refine Finset.sum_congr rfl fun b hb => Finset.sum_congr rfl fun a ha => Finset.sum_congr rfl fun e he => ?_; /-> b : ℕ;  hb : b ∈ range n;  a : ℕ;  ha : a ∈ range n;  e : ℕ;  he : e ∈ range n  ⊢ ∑ f ∈ range n, x a b * (fun a b e f => A a e * dl b f) a b e f * y e f = x a b * A a e * y e b -/ simp [dl,mem_range.1 hb]
  have b := qsl h n (fun a b e f => A a e*dl b f) y
  --> b : qq n (fun a b e f => A b e * dl a f) x y = -qq n (fun a b e f => A a e * dl b f) x y
  have c := qsr k n (fun a b e f => A a e*dl b f) x
  --> c : qq n (fun a b e f => A a f * dl b e) x y = -qq n (fun a b e f => A a e * dl b f) x y
  have d := qsl h n (fun a b e f => A a f*dl b e) y
  --> d : qq n (fun a b e f => A b f * dl a e) x y = -qq n (fun a b e f => A a f * dl b e) x y
  simp only [qq,LF,mul_comm (dl _ _) (A _ _),mul_add,mul_sub,add_mul,sub_mul,sum_add_distrib,sum_sub_distrib] at *; linarith
lemma lqd (n x y) : lq dl n n x y=nn n x y := by
  unfold lq nn; rw [sum_comm]; refine Finset.sum_congr rfl fun a ha => Finset.sum_congr rfl fun b hb => ?_; /-> a : ℕ;  ha : a ∈ range n;  b : ℕ;  hb : b ∈ range n  ⊢ ∑ e ∈ range n, x a b * dl a e * y e b = x a b * y a b -/ simp [dl,mem_range.1 ha]
lemma halve (n) (g:M2) (h:∀ a<n,∀ b<n,g b a=g a b) (z:∀ a,g a a=0) : ∑ a ∈ Finset.range (n), ∑ b ∈ Finset.range (n), g a b=2*∑ a ∈ Finset.range (n), ∑ b ∈ Finset.range (n), if a<b then g a b else 0 := by
  rw [two_mul]; conv_rhs => rhs; rw [sum_comm]
  --> ⊢ ∑ a ∈ range n, ∑ b ∈ range n, g a b = (∑ a ∈ range n, …) + ∑ y ∈ range n, ∑ x ∈ range n, if x < y then g x y else 0
  simp only [← sum_add_distrib]; refine Finset.sum_congr rfl fun a ha => Finset.sum_congr rfl fun b hb => ?_; have := h a (mem_range.1 ha) b (mem_range.1 hb); have := z a; /-> a : ℕ;  ha : a ∈ range n;  b : ℕ;  hb : b ∈ range n;  this✝ : g b a = g a b;  this : g a a = 0  ⊢ g a b = (if a < b then g a b else 0) + if b < a then g b a else 0 -/ grind
lemma An.z {x} (h:An x) (a) : x a a=0 := by linarith [h a a]
lemma xl (a b) : xo a b<4 := by unfold xo; omega
lemma xc' (a b) : xo a b=xo b a := by simp [xo,add_comm]
lemma xm (a b) : xo a b%2=(a+b)%2 ∧ xo a b/2=(a/2+b/2)%2 := by unfold xo; /-> ⊢ ((a + b) % 2 + 2 * ((a / 2 + b / 2) % 2)) % 2 = (a + b) % 2 ∧ ((a + b) % 2 + 2 * ((a / 2 + b / 2) % 2)) / 2 = (a / 2 + b / 2) % 2 -/ omega
lemma xx (a b c d) : xo (xo a c) (xo b d)=xo (xo a b) (xo c d) := by
  have this (a b c d) : xo (xo a b) (xo c d)=(a+b+(c+d))%2+2*((a/2+b/2+(c/2+d/2))%2) := by
    rw [xo,Nat.add_mod (xo a b)]; /-> ⊢ (xo a b % 2 + xo c d % 2) % 2 + 2 * ((xo a b / 2 + xo c d / 2) % 2) = … -/ simp only [xm,← Nat.add_mod]
  rw [this,this]; /-> ⊢ (a + c + (b + d)) % 2 + 2 * ((a / 2 + c / 2 + (b / 2 + d / 2)) % 2) = (a + b + (c + d)) % 2 + 2 * ((a / 2 + b / 2 + (c / 2 + d / 2)) % 2) -/ ring_nf
lemma x1 : ∀ a<4,∀ b<4,(xo a b=1 ↔ a=xo b 1) := by unfold xo; /-> ⊢ ∀ a < 4, ∀ b < 4, (a + b) % 2 + 2 * ((a / 2 + b / 2) % 2) = 1 ↔ a = (b + 1) % 2 + 2 * ((b / 2 + 1 / 2) % 2) -/ decide
lemma x0 : ∀ a<4,∀ b<4,(xo a b=0 ↔ a=b) := by unfold xo; decide
lemma sgA : An sg := by intro a b; unfold sg; /-> a b : ℕ  ⊢ (if b < a then 1 else if a < b then -1 else 0) = -if a < b then 1 else if b < a then -1 else 0 -/ grind
lemma sg4A : Anti sg4 := by
  constructor <;> intro a b c d <;> unfold sg4 sg3
  --> a b c d : ℕ
  --> ⊢ sg b a * sg b c * sg a c * sg b d * sg a d * sg c d = -(sg a b * sg a c * sg b c * sg a d * sg b d * sg c d)
  rw [sgA a b]; ring; rw [sgA b c]; ring; rw [sgA c d]; /-> a b c d : ℕ  ⊢ sg a b * sg a d * sg b d * sg a c * sg b c * -sg c d = -(sg a b * sg a c * sg b c * sg a d * sg b d * sg c d) -/ ring
def Sd.i4 (S:Sd) (a b c d:ℕ) := xo (xo (S.ir a) (S.ir b)) (xo (S.ir c) (S.ir d))
lemma Sd.i4s (S:Sd) (a b c d) : S.i4 b a c d=S.i4 a b c d ∧ S.i4 a c b d=S.i4 a b c d ∧ S.i4 a b d c=S.i4 a b c d :=
  ⟨by unfold i4; rw [xc' (S.ir b)],xx _ _ _ _,by unfold i4; /-> ⊢ xo (xo (S.ir a) (S.ir b)) (xo (S.ir d) (S.ir c)) = xo (xo (S.ir a) (S.ir b)) (xo (S.ir c) (S.ir d)) -/ rw [xc' (S.ir d)]⟩
lemma Sd.anti (S:Sd) : Anti S.tv := by
  have h (a b c d) : S.code b a c d=S.code a b c d ∧ S.code a c b d=S.code a b c d ∧ S.code a b d c=S.code a b c d := by
    obtain ⟨p,q,r⟩ := S.i4s a b c d; unfold i4 at p q r; unfold code; rw [p,q,r]; clear p q r
    refine ⟨?_,?_,?_⟩ <;> refine if_congr (and_congr_right fun _ => by omega) (congrArg _ ?_) rfl <;> unfold key rk <;> ac_rfl
  constructor <;> intro a b c d <;> unfold tv
  --> a b c d : ℕ
  --> ⊢ (if S.code b a c d = 0 then 0 else sg4 b a c d * S.val (S.code b a c d)) = -if S.code a b c d = 0 then 0 else sg4 a b c d * S.val (S.code a b c d)
  rw [(h a b c d).1,sg4A.p a b]; /-> ⊢ (if S.code a b c d = 0 then 0 else -sg4 a b c d * S.val (S.code a b c d)) = … -/ split_ifs <;> ring
  --> a b c d : ℕ
  --> ⊢ (if S.code a c b d = 0 then 0 else sg4 a c b d * S.val (S.code a c b d)) = -if S.code a b c d = 0 then 0 else sg4 a b c d * S.val (S.code a b c d)
  rw [(h a b c d).2.1,sg4A.q a b c]; split_ifs <;> ring
  --> a b c d : ℕ
  --> ⊢ (if S.code a b d c = 0 then 0 else sg4 a b d c * S.val (S.code a b d c)) = -if S.code a b c d = 0 then 0 else sg4 a b c d * S.val (S.code a b c d)
  rw [(h a b c d).2.2,sg4A.r a b c d]; split_ifs <;> ring
lemma Sd.tv0 (S:Sd) {a b c d} (h:S.i4 a b c d≠1) : S.tv a b c d=0 := by
  unfold i4 at h; /-> h : xo (xo (S.ir a) (S.ir b)) (xo (S.ir c) (S.ir d)) ≠ 1 -/ simp [tv,code,h]
lemma Sd.tv1 (S:Sd) {a b c d} (h:xo (S.ir a) (S.ir b)≠S.bl c d) : S.tv a b c d=0 := S.tv0 fun k => h ((x1 _ (xl _ _) _ (xl _ _)).1 k)
def YY (S:Sd) (K:ℕ→M2) : M4 := fun a b c d => if c<d ∧ a<b ∧ xo (S.ir a) (S.ir b)=S.bl c d then ∑ t ∈ Finset.range (S.ln c d), K (S.bl c d) (S.px a b) (S.idx c d t)*S.tv (S.pa (S.bl c d) (S.idx c d t)) (S.pb (S.bl c d) (S.idx c d t)) c d else 0
section
variable {S:Sd} (H:S.OK)
include H
lemma pf {s p} (hs:s∈range 4) (hp:p∈range (S.np s)) : S.pa s p<S.M ∧ S.pb s p<S.M ∧ xo (S.ir (S.pa s p)) (S.ir (S.pb s p))=s ∧ S.px (S.pa s p) (S.pb s p)=p := by
  have := H.f4 s (mem_range.1 hs) p (mem_range.1 hp); /-> this : S.pa s p < S.pb s p ∧ S.pb s p < S.M ∧ xo (S.ir (S.pa s p)) (S.ir (S.pb s p)) = s ∧ S.px (S.pa s p) (S.pb s p) = p -/ omega
lemma prs (g:M2) : (∑ a ∈ Finset.range (S.M), ∑ b ∈ Finset.range (S.M), if a<b then g a b else 0)=∑ s ∈ Finset.range (4), ∑ p ∈ Finset.range (S.np s), g (S.pa s p) (S.pb s p) := by
  rw [← sum_product',← sum_filter,sum_sigma']; symm
  --> ⊢ ∑ x ∈ (range 4).sigma fun s => range (S.np s), g (S.pa x.fst x.snd) (S.pb x.fst x.snd) = ∑ a ∈ range S.M ×ˢ range S.M with a.1 < a.2, g a.1 a.2
  refine sum_nbij' (fun x => (S.pa x.1 x.2,S.pb x.1 x.2)) (fun x => ⟨xo (S.ir x.1) (S.ir x.2),S.px x.1 x.2⟩) ?_ ?_ ?_ ?_ (fun _ _ => rfl) <;> rintro ⟨a,b⟩ h <;> simp at h
  --> a b : ℕ;  h : a < 4 ∧ b < S.np a
  --> ⊢ (S.pa ⟨a, b⟩.fst ⟨a, b⟩.snd, S.pb ⟨a, b⟩.fst ⟨a, b⟩.snd) ∈ {a ∈ range S.M ×ˢ range S.M | a.1 < a.2}
  · have := H.f4 a h.1 b h.2; simp; /-> this : S.pa a b < S.pb a b ∧ S.pb a b < S.M ∧ xo (S.ir (S.pa a b)) (S.ir (S.pb a b)) = a ∧ S.px (S.pa a b) (S.pb a b) = b  ⊢ (S.pa a b < S.M ∧ S.pb a b < S.M) ∧ S.pa a b < S.pb a b -/ omega
  --> a b : ℕ;  h : (a < S.M ∧ b < S.M) ∧ a < b
  --> ⊢ ⟨xo (S.ir (a, b).1) (S.ir (a, b).2), S.px (a, b).1 (a, b).2⟩ ∈ (range 4).sigma fun s => range (S.np s)
  · simp [xl,H.f5 b h.1.2 a h.2]
  --> a b : ℕ;  h : a < 4 ∧ b < S.np a
  --> ⊢ ⟨xo (S.ir (S.pa ⟨a, b⟩.fst ⟨a, b⟩.snd, S.pb ⟨a, b⟩.fst ⟨a, b⟩.snd).1) (S.ir (S.pa ⟨a, b⟩.fst ⟨a, b⟩.snd, S.pb ⟨a, b⟩.fst ⟨a, b⟩.snd).2), S.px (S.pa ⟨a, b⟩.fst ⟨a, b⟩.snd, S.pb ⟨a, b⟩.fst ⟨a, b⟩.snd).1 (S.pa ⟨a, b⟩.fst ⟨a, b⟩.snd, S.pb ⟨a, b⟩.fst ⟨a, b⟩.snd).2⟩ = ⟨a, b⟩
  · simp [H.f4 a h.1 b h.2]
  --> a b : ℕ;  h : (a < S.M ∧ b < S.M) ∧ a < b
  --> ⊢ (S.pa ⟨xo (S.ir (a, b).1) (S.ir (a, b).2), S.px (a, b).1 (a, b).2⟩.fst ⟨xo (S.ir (a, b).1) (S.ir (a, b).2), S.px (a, b).1 (a, b).2⟩.snd, S.pb ⟨xo (S.ir (a, b).1) (S.ir (a, b).2), S.px (a, b).1 (a, b).2⟩.fst ⟨xo (S.ir (a, b).1) (S.ir (a, b).2), S.px (a, b).1 (a, b).2⟩.snd) = (a, b)
  · simp [H.f5 b h.1.2 a h.2]
lemma prs2 {x} (h:An x) (g:M2) (k:∀ a<S.M,∀ b<S.M,g b a= -g a b) : ∑ a ∈ Finset.range (S.M), ∑ b ∈ Finset.range (S.M), x a b*g a b=2*∑ s ∈ Finset.range (4), ∑ p ∈ Finset.range (S.np s), x (S.pa s p) (S.pb s p)*g (S.pa s p) (S.pb s p) := by
  rw [halve,prs H]; intro a ha b hb; rw [h a b,k a ha b hb]; ring; /-> ⊢ ∀ (a : ℕ), x a a * g a a = 0 -/ simp [h.z]
lemma qb {x y} (h:An x) (k:An y) (K:M4) (w:∀ a<S.M,∀ b<S.M,∀ e<S.M,∀ f<S.M,K b a e f= -K a b e f ∧ K a b f e= -K a b e f ∧ (xo (S.ir a) (S.ir b)≠xo (S.ir e) (S.ir f) → x a b*K a b e f*y e f=0)) : qq S.M K x y=4*bq S (bk S K) x y := by
  have : qq S.M K x y=∑ a ∈ Finset.range (S.M), ∑ b ∈ Finset.range (S.M), x a b*∑ e ∈ Finset.range (S.M), ∑ f ∈ Finset.range (S.M), y e f*K a b e f := by simp only [qq,mul_sum]; refine Finset.sum_congr rfl fun a ha => Finset.sum_congr rfl fun b hb => Finset.sum_congr rfl fun e he => Finset.sum_congr rfl fun f hf => ?_; /-> a : ℕ;  ha : a ∈ range S.M;  b : ℕ;  hb : b ∈ range S.M;  e : ℕ;  he : e ∈ range S.M;  f : ℕ;  hf : f ∈ range S.M  ⊢ x a b * K a b e f * y e f = x a b * (y e f * K a b e f) -/ ring
  rw [this,prs2 H h]
  --> ⊢ 2 * ∑ s ∈ range 4, ∑ p ∈ range (S.np s), x (S.pa s p) (S.pb s p) * ∑ e ∈ range S.M, ∑ f ∈ range S.M, y e f * K (S.pa s p) (S.pb s p) e f = 4 * bq S (bk S K) x y
  · unfold bq; rw [mul_sum,mul_sum]; refine Finset.sum_congr rfl fun s hs => ?_; rw [mul_sum,mul_sum]; refine Finset.sum_congr rfl fun p hp => ?_
    --> s : ℕ;  hs : s ∈ range 4;  p : ℕ;  hp : p ∈ range (S.np s)
    --> ⊢ 2 * (x (S.pa s p) (S.pb s p) * …) = 4 * ∑ q ∈ range (S.np s), x (S.pa s p) (S.pb s p) * bk S K s p q * y (S.pa s q) (S.pb s q)
    have P := pf H hs hp; have w := w _ P.1 _ P.2.1
    --> P : S.pa s p < S.M ∧ S.pb s p < S.M ∧ xo (S.ir (S.pa s p)) (S.ir (S.pb s p)) = s ∧ S.px (S.pa s p) (S.pb s p) = p
    --> w : ∀ e < S.M, ∀ f < S.M, K (S.pb s p) (S.pa s p) e f = -K (S.pa s p) (S.pb s p) e f ∧ K (S.pa s p) (S.pb s p) f e = -K (S.pa s p) (S.pb s p) e f ∧ (xo (S.ir (S.pa s p)) (S.ir (S.pb s p)) ≠ xo (S.ir e) (S.ir f) → x (S.pa s p) (S.pb s p) * K (S.pa s p) (S.pb s p) e f * y e f = 0)
    rw [prs2 H k _ fun e he f hf => (w e he f hf).2.1,mul_left_comm (x _ _),mul_sum,sum_eq_single_of_mem s hs]
    --> ⊢ 2 * (2 * (x (S.pa s p) (S.pb s p) * ∑ p_1 ∈ range (S.np s), y (S.pa s p_1) (S.pb s p_1) * K (S.pa s p) (S.pb s p) (S.pa s p_1) (S.pb s p_1))) = …
    · simp only [mul_sum,bk]; refine Finset.sum_congr rfl fun q hq => ?_; /-> q : ℕ;  hq : q ∈ range (S.np s)  ⊢ 2 * (2 * (x (S.pa s p) (S.pb s p) * (y (S.pa s q) (S.pb s q) * K (S.pa s p) (S.pb s p) (S.pa s q) (S.pb s q)))) = 4 * (x (S.pa s p) (S.pb s p) * K (S.pa s p) (S.pb s p) (S.pa s q) (S.pb s q) * y (S.pa s q) (S.pb s q)) -/ ring
    --> ⊢ ∀ b ∈ range 4, b ≠ s → x (S.pa s p) (S.pb s p) * ∑ p_1 ∈ range (S.np b), y (S.pa b p_1) (S.pb b p_1) * K (S.pa s p) (S.pb s p) (S.pa b p_1) (S.pb b p_1) = 0
    intro t ht n; rw [mul_sum]; refine sum_eq_zero fun q hq => ?_
    --> t : ℕ;  ht : t ∈ range 4;  n : t ≠ s;  q : ℕ;  hq : q ∈ range (S.np t)
    --> ⊢ x (S.pa s p) (S.pb s p) * (y (S.pa t q) (S.pb t q) * K (S.pa s p) (S.pb s p) (S.pa t q) (S.pb t q)) = 0
    have Q := pf H ht hq; /-> Q : S.pa t q < S.M ∧ S.pb t q < S.M ∧ xo (S.ir (S.pa t q)) (S.ir (S.pb t q)) = t ∧ S.px (S.pa t q) (S.pb t q) = q -/ linear_combination (w _ Q.1 _ Q.2.1).2.2 (by omega)
  --> ⊢ ∀ a < S.M, ∀ b < S.M, ∑ e ∈ range S.M, ∑ f ∈ range S.M, y e f * K b a e f = -∑ e ∈ range S.M, ∑ f ∈ range S.M, y e f * K a b e f
  intro a ha b hb; simp only [← sum_neg_distrib]; refine Finset.sum_congr rfl fun e he => Finset.sum_congr rfl fun f hf => ?_; rw [(w a ha b hb e (mem_range.1 he) f (mem_range.1 hf)).1]; /-> a : ℕ;  ha : a < S.M;  b : ℕ;  hb : b < S.M;  e : ℕ;  he : e ∈ range S.M;  f : ℕ;  hf : f ∈ range S.M  ⊢ y e f * -K a b e f = -(y e f * K a b e f) -/ ring
lemma YYe (K) {u} (h:Anti u) : ∑ c ∈ Finset.range (S.M), ∑ d ∈ Finset.range (S.M), bq S K (sl u c d) (sl S.tv c d)=2*N4 S.M (YY S K) u := by
  rw [halve,N4,sw4]; rotate_left
  --> ⊢ ∀ a < S.M, ∀ b < S.M, bq S K (sl u b a) (sl S.tv b a) = bq S K (sl u a b) (sl S.tv a b)
  · intro c _ d _; unfold bq sl; refine Finset.sum_congr rfl fun s hs => Finset.sum_congr rfl fun p hp => Finset.sum_congr rfl fun q hq => ?_; rw [h.r _ _ c d,S.anti.r _ _ c d]; /-> c : ℕ;  a✝¹ : c < S.M;  d : ℕ;  a✝ : d < S.M;  s : ℕ;  hs : s ∈ range 4;  p : ℕ;  hp : p ∈ range (S.np s);  q : ℕ;  hq : q ∈ range (S.np s)  ⊢ -u (S.pa s p) (S.pb s p) c d * K s p q * -S.tv (S.pa s q) (S.pb s q) c d = u (S.pa s p) (S.pb s p) c d * K s p q * S.tv (S.pa s q) (S.pb s q) c d -/ ring
  --> ⊢ ∀ (a : ℕ), bq S K (sl u a a) (sl S.tv a a) = 0
  · intro c; have this (a b) : u a b c c=0 := by linarith [h.r a b c c]
    --> c : ℕ  ⊢ bq S K (sl u c c) (sl S.tv c c) = 0
    simp [bq,sl,this]
  --> ⊢ (2 * ∑ a ∈ range S.M, ∑ b ∈ range S.M, if a < b then bq S K (sl u a b) (sl S.tv a b) else 0) = 2 * ∑ c ∈ range S.M, ∑ d ∈ range S.M, ∑ a ∈ range S.M, ∑ b ∈ range S.M, YY S K a b c d * u a b c d
  congr 1; refine Finset.sum_congr rfl fun c hc => Finset.sum_congr rfl fun d hd => ?_; split_ifs with l; swap; /-> c : ℕ;  hc : c ∈ range S.M;  d : ℕ;  hd : d ∈ range S.M;  l : ¬c < d  ⊢ 0 = ∑ a ∈ range S.M, ∑ b ∈ range S.M, YY S K a b c d * u a b c d -/ simp [YY,l]
  --> c : ℕ;  hc : c ∈ range S.M;  d : ℕ;  hd : d ∈ range S.M;  l : c < d
  --> ⊢ bq S K (sl u c d) (sl S.tv c d) = ∑ a ∈ range S.M, ∑ b ∈ range S.M, YY S K a b c d * u a b c d
  have : ∑ a ∈ Finset.range (S.M), ∑ b ∈ Finset.range (S.M), YY S K a b c d*u a b c d=∑ a ∈ Finset.range (S.M), ∑ b ∈ Finset.range (S.M), if a<b then YY S K a b c d*u a b c d else 0 := by
    refine Finset.sum_congr rfl fun a ha => Finset.sum_congr rfl fun b hb => ?_; split_ifs with z; rfl; /-> a : ℕ;  ha : a ∈ range S.M;  b : ℕ;  hb : b ∈ range S.M;  z : ¬a < b  ⊢ YY S K a b c d * u a b c d = 0 -/ simp [YY,z]
  rw [this,prs H]; unfold bq sl; refine Finset.sum_congr rfl fun s hs => Finset.sum_congr rfl fun p hp => ?_
  --> s : ℕ;  hs : s ∈ range 4;  p : ℕ;  hp : p ∈ range (S.np s)
  --> ⊢ ∑ q ∈ range (S.np s), u (S.pa s p) (S.pb s p) c d * K s p q * S.tv (S.pa s q) (S.pb s q) c d = YY S K (S.pa s p) (S.pb s p) c d * u (S.pa s p) (S.pb s p) c d
  simp only [YY,l,H.f4 s (mem_range.1 hs) p (mem_range.1 hp),true_and]; split_ifs with z
  --> z : s = S.bl c d
  --> ⊢ … = (∑ x ∈ range (S.ln c d), K (S.bl c d) p (S.idx c d x) * S.tv (S.pa (S.bl c d) (S.idx c d x)) (S.pb (S.bl c d) (S.idx c d x)) c d) * u (S.pa s p) (S.pb s p) c d
  · obtain ⟨A,B⟩ := H.f6 d (mem_range.1 hd) c l
    --> A : ∀ t < S.ln c d, S.idx c d t < S.np (S.bl c d)
    --> B : ∀ p < S.np (S.bl c d), S.code (S.pa (S.bl c d) p) (S.pb (S.bl c d) p) c d = 0 ∨ (∑ t ∈ range (S.ln c d), if S.idx c d t = p then 1 else 0) = 1
    rw [← z] at A B ⊢
    --> A : ∀ t < S.ln c d, S.idx c d t < S.np s;  B : ∀ p < S.np s, S.code (S.pa s p) (S.pb s p) c d = 0 ∨ …
    --> ⊢ … = (∑ x ∈ range (S.ln c d), K s p (S.idx c d x) * S.tv (S.pa s (S.idx c d x)) (S.pb s (S.idx c d x)) c d) * u (S.pa s p) (S.pb s p) c d
    rw [← sum_fiberwise_of_maps_to' (g:=S.idx c d) (s:=range (S.ln c d)) (t:=range (S.np s)) (by simpa using A) (fun q => K s p q*S.tv (S.pa s q) (S.pb s q) c d),sum_mul]; refine Finset.sum_congr rfl fun q hq => ?_
    --> q : ℕ;  hq : q ∈ range (S.np s)
    --> ⊢ … = (∑ i ∈ range (S.ln c d) with S.idx c d i = q, K s p q * S.tv (S.pa s q) (S.pb s q) c d) * u (S.pa s p) (S.pb s p) c d
    rcases B q (mem_range.1 hq) with B|B
    --> B : S.code (S.pa s q) (S.pb s q) c d = 0
    · simp [Sd.tv,B]
    --> B : (∑ t ∈ range (S.ln c d), if S.idx c d t = q then 1 else 0) = 1
    · rw [sum_const,card_filter,B]; simp; /-> ⊢ … = … * u (S.pa s p) (S.pb s p) c d -/ ring
  --> z : ¬s = S.bl c d  ⊢ … = 0 * u (S.pa s p) (S.pb s p) c d
  · rw [zero_mul]; refine sum_eq_zero fun q hq => ?_; /-> q : ℕ;  hq : q ∈ range (S.np s)  ⊢ u (S.pa s p) (S.pb s p) c d * K s p q * S.tv (S.pa s q) (S.pb s q) c d = 0 -/ rw [S.tv1 (by rwa [(pf H hs hq).2.2.1]),mul_zero]
end

end Z
end
noncomputable section namespace Z open MeasureTheory Numerics Finset Filter Topology open Real hiding sqrt open scoped RealInnerProductSpace set_option maxHeartbeats 400000 set_option maxRecDepth 10000
lemma sort3 (P:ℕ→ℕ→ℕ→Prop) (p:∀ a b c,P a b c → P b a c) (q:∀ a b c,P a b c → P a c b) (h:∀ a b c,a≤b → b≤c → P a b c) (a b c) : P a b c := by
  have k (a b) (l:a≤b) : P a b c := by
    rcases le_total b c with x|x; exact h _ _ _ l x
    apply q; rcases le_total a c with y|y; exact h _ _ _ y x
    exact p _ _ _ (h _ _ _ y l)
  rcases le_total a b with x|x; exact k _ _ x; exact p _ _ _ (k _ _ x)
lemma sort4 (P:ℕ→ℕ→ℕ→ℕ→Prop) (p:∀ a b c d,P a b c d → P b a c d) (q:∀ a b c d,P a b c d → P a c b d) (r:∀ a b c d,P a b c d → P a b d c) (h:∀ a b c d,a≤b → b≤c → c≤d → P a b c d) (a b c d) : P a b c d := by
  refine sort3 (P · · · d) (p · · · d) (q · · · d) (fun a b c l m => ?_) a b c
  --> l : a ≤ b;  m : b ≤ c
  rcases le_total c d with x|x; /-> x : c ≤ d -/ apply h <;> assumption
  --> x : d ≤ c
  apply r; rcases le_total b d with y|y; /-> y : b ≤ d  ⊢ P a b d c -/ apply h <;> assumption
  --> y : d ≤ b  ⊢ P a b d c
  apply q; rcases le_total a d with z|z; /-> z : a ≤ d  ⊢ P a d b c -/ apply h <;> assumption
  --> z : d ≤ a  ⊢ P a d b c
  apply p; /-> ⊢ P d a b c -/ apply h <;> assumption
lemma sdm (m n) (f:M2) : ∑ i ∈ Finset.range (m*n), f (i/n) (i%n)=∑ a ∈ Finset.range (m), ∑ b ∈ Finset.range (n), f a b := by
  induction m with
  | zero => simp
  | succ m h =>
    rw [Nat.succ_mul,sum_range_add,h,sum_range_succ]; congr 1; refine Finset.sum_congr rfl fun b hb => ?_; have l := mem_range.1 hb
    rw [add_comm,Nat.add_mul_div_right _ _ (by omega)]; simp [Nat.mod_eq_of_lt l,Nat.div_eq_of_lt l]
def cut (n:ℕ) (x:ℕ→ℝ) (i:ℕ) := if i<n then x i else 0
def gm (m:ℕ) (I:ℕ→ℕ→ℕ) (s:M2) (W:M4) (i j:ℕ) : ℝ := if (∑ a ∈ Finset.range (m), ∑ b ∈ Finset.range (m), if I a b=i then 1 else 0)=(0:ℕ) ∨ (∑ a ∈ Finset.range (m), ∑ b ∈ Finset.range (m), if I a b=j then 1 else 0)=(0:ℕ) then 0 else ∑ a ∈ Finset.range (m), ∑ b ∈ Finset.range (m), if I a b=i then (∑ e ∈ Finset.range (m), ∑ f ∈ Finset.range (m), if I e f=j then W a b e f*s a b*s e f else 0) else 0
lemma gme (m) (I:ℕ→ℕ→ℕ) (s:M2) (W n x) (y:M2) (h:∀ a < m,∀ b < m,y a b=s a b*cut n x (I a b)) : ∑ i ∈ Finset.range (n), ∑ j ∈ Finset.range (n), x i*gm m I s W i j*x j=qq m W y y := by
  have this (i j) : gm m I s W i j=∑ a ∈ Finset.range (m), ∑ b ∈ Finset.range (m), ∑ e ∈ Finset.range (m), ∑ f ∈ Finset.range (m), if I e f=j then (if I a b=i then W a b e f*s a b*s e f else 0) else 0 := by
    unfold gm; split_ifs with z
    --> z : (∑ a ∈ range m, ∑ b ∈ range m, if I a b = i then 1 else 0) = 0 ∨ (∑ a ∈ range m, ∑ b ∈ range m, if I a b = j then 1 else 0) = 0
    --> ⊢ 0 = ∑ a ∈ range m, ∑ b ∈ range m, ∑ e ∈ range m, ∑ f ∈ range m, if I e f = j then if I a b = i then W a b e f * s a b * s e f else 0 else 0
    · symm; refine sum_eq_zero fun a ha => sum_eq_zero fun b hb => sum_eq_zero fun e he => sum_eq_zero fun f hf => ?_
      --> a : ℕ;  ha : a ∈ range m;  b : ℕ;  hb : b ∈ range m;  e : ℕ;  he : e ∈ range m;  f : ℕ
      --> hf : f ∈ range m  ⊢ (if I e f = j then if I a b = i then W a b e f * s a b * s e f else 0 else 0) = 0
      simp only [sum_eq_zero_iff] at z; rcases z with z|z
      --> z : ∀ i_1 ∈ range m, ∀ i_2 ∈ range m, (if I i_1 i_2 = i then 1 else 0) = 0
      · have := z a ha b hb; simp at this; /-> this : ¬I a b = i -/ simp [this]
      --> z : ∀ i ∈ range m, ∀ i_1 ∈ range m, (if I i i_1 = j then 1 else 0) = 0
      · have := z e he f hf; simp at this; /-> this : ¬I e f = j -/ simp [this]
    --> z : ¬((∑ a ∈ range m, ∑ b ∈ range m, if I a b = i then 1 else 0) = 0 ∨ (∑ a ∈ range m, ∑ b ∈ range m, if I a b = j then 1 else 0) = 0)
    --> ⊢ (∑ a ∈ range m, ∑ b ∈ range m, if I a b = i then ∑ e ∈ range m, ∑ f ∈ range m, if I e f = j then W a b e f * s a b * s e f else 0 else 0) = …
    · refine Finset.sum_congr rfl fun a ha => Finset.sum_congr rfl fun b hb => ?_; /-> a : ℕ;  ha : a ∈ range m;  b : ℕ;  hb : b ∈ range m  ⊢ (if I a b = i then … else 0) = … -/ by_cases k:I a b=i <;> simp [k]
  simp only [this,mul_sum,sum_mul,qq]; rw [sw4]; refine Finset.sum_congr rfl fun a ha => Finset.sum_congr rfl fun b hb => ?_; rw [sw4]; refine Finset.sum_congr rfl fun e he => Finset.sum_congr rfl fun f hf => ?_
  --> a : ℕ;  ha : a ∈ range m;  b : ℕ;  hb : b ∈ range m;  e : ℕ;  he : e ∈ range m;  f : ℕ
  --> hf : f ∈ range m
  --> ⊢ ∑ a_1 ∈ range n, ∑ b_1 ∈ range n, (x a_1 * if I e f = b_1 then if I a b = a_1 then W a b e f * s a b * s e f else 0 else 0) * x b_1 = y a b * W a b e f * y e f
  rw [h a (mem_range.1 ha) b (mem_range.1 hb),h e (mem_range.1 he) f (mem_range.1 hf)]
  --> ⊢ … = s a b * cut n x (I a b) * W a b e f * (s e f * cut n x (I e f))
  by_cases A:I a b<n <;> by_cases B:I e f<n <;> simp [cut,A,B]; /-> A : I a b < n;  B : I e f < n  ⊢ x (I a b) * (W a b e f * s a b * s e f) * x (I e f) = s a b * x (I a b) * W a b e f * (s e f * x (I e f)) -/ ring
def Par (t:M4) := ∀ a<nA,∀ b<nA,∀ c<nA,∀ d<nA,sL.i4 a b c d%3=0 → t a b c d=0
def el (t:M4) := ∑ i ∈ Finset.range (nD4), ell i*t (ls4 i 0) (ls4 i 1) (ls4 i 2) (ls4 i 3)
lemma Anti.z {t} (h:Anti t) (a b c) : t a a b c=0 ∧ t a b b c=0 ∧ t a b c c=0 := ⟨by linarith [h.p a a b c],by linarith [h.q a b b c],by linarith [h.r a b c c]⟩
def FK (s p q:ℕ) := ∑ k ∈ Finset.range (nF), FF s p k*FF s q k
def kN (n:ℕ) (x y:M2) := lq CC ML n x y/3+kap/2*nn n x y+bq sL FK x y
def wN (n:ℕ) (x:M2) := qq nA WW x x+4*lq AE nA n x x+2*gam*nn n x x
def HN (n:ℕ) (t u:M4) := ∑ c ∈ Finset.range (n), ∑ d ∈ Finset.range (n), kN n (sl t c d) (sl u c d)
lemma shr {m n} (h:m≤n) {f g:ℕ→ℝ} (z:∀ a,¬a < m → f a=0) (e:∀ a < m,f a=g a) : ∑ a ∈ Finset.range (n), f a=∑ a ∈ Finset.range (m), g a :=
  (sum_subset (range_mono h) fun a _ k => z a (by simpa using k)).symm.trans (sum_congr rfl fun a k => e a (mem_range.1 k))
lemma AEs {n} (l:nA≤n) (x:ℕ→ℝ) : ∑ a ∈ Finset.range (n), ∑ e ∈ Finset.range (n), x a*AE a e*x e=∑ a ∈ Finset.range (nA), ∑ e ∈ Finset.range (nA), x a*AE a e*x e := by
  iterate 2 refine shr l (fun a k => by simp [AE,k]) fun _ _ => ?_
  --> x✝² : x✝³ < nA;  x✝ : x✝¹ < nA  ⊢ x x✝³ * AE x✝³ x✝¹ * x x✝¹ = x x✝³ * AE x✝³ x✝¹ * x x✝¹
  rfl
lemma qW {x} (h:An x) {n} (l:nA≤n) (u v) : qq n (Wk u v) x x=qq nA WW x x+4*u*lq AE nA n x x+2*v*gam*nn n x x := by
  have a : qq n (Wk u v) x x=qq n WE x x+u*qq n (LF AE) x x+v*gam/2*qq n (LF dl) x x := by
    simp only [qq,mul_sum,← sum_add_distrib]; refine Finset.sum_congr rfl fun a ha => Finset.sum_congr rfl fun b hb => Finset.sum_congr rfl fun e he => Finset.sum_congr rfl fun f hf => ?_; unfold Wk LF lfA lfD; /-> a : ℕ;  ha : a ∈ range n;  b : ℕ;  hb : b ∈ range n;  e : ℕ;  he : e ∈ range n;  f : ℕ;  hf : f ∈ range n  ⊢ (long) -/ ring
  have b : qq n WE x x=qq nA WW x x := by
    iterate 4 refine shr l (fun a k => by simp [WE,k]) fun _ _ => ?_
    --> x✝⁶ : x✝⁷ < nA;  x✝⁴ : x✝⁵ < nA;  x✝² : x✝³ < nA;  x✝ : x✝¹ < nA
    --> ⊢ x x✝⁷ x✝⁵ * WE x✝⁷ x✝⁵ x✝³ x✝¹ * x x✝³ x✝¹ = x x✝⁷ x✝⁵ * WW x✝⁷ x✝⁵ x✝³ x✝¹ * x x✝³ x✝¹
    simp [WE, *]
  have c : lq AE n n x x=lq AE nA n x x := sum_congr rfl fun _ _ => AEs l _
  rw [a,b,qLF h h,qLF h h,lqd,c]; /-> ⊢ qq nA WW x x + u * (4 * lq AE nA n x x) + v * gam / 2 * (4 * nn n x x) = … -/ ring
def vv : M4 := fun a b c d => if a<ML ∧ b<ML ∧ c<ML ∧ d<ML then sL.tv a b c d else 0
lemma vvA : Anti vv := by
  constructor <;> intro a b c d <;> unfold vv
  --> a b c d : ℕ
  --> ⊢ (if b < ML ∧ a < ML ∧ c < ML ∧ d < ML then sL.tv b a c d else 0) = -if a < ML ∧ b < ML ∧ c < ML ∧ d < ML then sL.tv a b c d else 0
  rw [sL.anti.p a b]; grind; rw [sL.anti.q a b c]; grind; rw [sL.anti.r a b c d]; /-> a b c d : ℕ  ⊢ (if a < ML ∧ b < ML ∧ d < ML ∧ c < ML then -sL.tv a b c d else 0) = -if a < ML ∧ b < ML ∧ c < ML ∧ d < ML then sL.tv a b c d else 0 -/ grind
def A2 (y:M4) : M4 := fun a b c d => y a b c d-y b a c d
def A3 (y:M4) : M4 := fun a b c d => y a b c d-y a c b d+y b c a d
def A4 (y:M4) : M4 := fun a b c d => y a b c d-y a b d c+y a c d b-y b c d a
lemma A24 {t} (h:Anti t) (n y) : N4 n (A4 (A3 (A2 y))) t=24*N4 n y t := by
  have p (y:M4) : N4 n (fun a b c d => y b a c d) t= -N4 n y t := by
    simp only [N4,← sum_neg_distrib]; rw [sum_comm]; refine Finset.sum_congr rfl fun a ha => Finset.sum_congr rfl fun b hb => Finset.sum_congr rfl fun c hc => Finset.sum_congr rfl fun d hd => ?_; rw [h.p a b]; /-> a : ℕ;  ha : a ∈ range n;  b : ℕ;  hb : b ∈ range n;  c : ℕ;  hc : c ∈ range n;  d : ℕ;  hd : d ∈ range n  ⊢ y a b c d * -t a b c d = -(y a b c d * t a b c d) -/ ring
  have q (y:M4) : N4 n (fun a b c d => y a c b d) t= -N4 n y t := by
    simp only [N4,← sum_neg_distrib]; refine Finset.sum_congr rfl fun a ha => ?_; rw [sum_comm]; refine Finset.sum_congr rfl fun b hb => Finset.sum_congr rfl fun c hc => Finset.sum_congr rfl fun d hd => ?_; rw [h.q a b c]; ring
  have r (y:M4) : N4 n (fun a b c d => y a b d c) t= -N4 n y t := by
    simp only [N4,← sum_neg_distrib]; refine Finset.sum_congr rfl fun a ha => Finset.sum_congr rfl fun b hb => ?_; rw [sum_comm]; refine Finset.sum_congr rfl fun c hc => Finset.sum_congr rfl fun d hd => ?_; rw [h.r a b c d]; ring
  have (y:M4) : N4 n (A2 y) t=2*N4 n y t ∧ N4 n (A3 y) t=3*N4 n y t ∧ N4 n (A4 y) t=4*N4 n y t := by
    have a := p y; have b := q y; have c := r y; have d := p fun a b c d => y a c b d
    --> a : N4 n (fun a b c d => y b a c d) t = -N4 n y t;  b : N4 n (fun a b c d => y a c b d) t = -N4 n y t
    --> c : N4 n (fun a b c d => y a b d c) t = -N4 n y t
    --> d : N4 n (fun a b c d => y b c a d) t = -N4 n (fun a b c d => y a c b d) t
    have e := q fun a b c d => y a b d c
    --> e : N4 n (fun a b c d => y a c d b) t = -N4 n (fun a b c d => y a b d c) t
    have f := p fun a b c d => y a c d b
    --> f : N4 n (fun a b c d => y b c d a) t = -N4 n (fun a b c d => y a c d b) t
    simp only [N4,A2,A3,A4,add_mul,sub_mul,sum_add_distrib,sum_sub_distrib] at a b c d e f ⊢
    --> a : ∑ x ∈ range n, ∑ x_1 ∈ range n, ∑ x_2 ∈ range n, ∑ x_3 ∈ range n, y x_1 x x_2 x_3 * t x x_1 x_2 x_3 = -∑ a ∈ range n, ∑ b ∈ range n, ∑ c ∈ range n, ∑ d ∈ range n, y a b c d * t a b c d
    --> b : ∑ x ∈ range n, ∑ x_1 ∈ range n, ∑ x_2 ∈ range n, ∑ x_3 ∈ range n, y x x_2 x_1 x_3 * t x x_1 x_2 x_3 = -∑ a ∈ range n, ∑ b ∈ range n, ∑ c ∈ range n, ∑ d ∈ range n, y a b c d * t a b c d
    --> c : ∑ x ∈ range n, ∑ x_1 ∈ range n, ∑ x_2 ∈ range n, ∑ x_3 ∈ range n, y x x_1 x_3 x_2 * t x x_1 x_2 x_3 = -∑ a ∈ range n, ∑ b ∈ range n, ∑ c ∈ range n, ∑ d ∈ range n, y a b c d * t a b c d
    --> d : ∑ x ∈ range n, ∑ x_1 ∈ range n, ∑ x_2 ∈ range n, ∑ x_3 ∈ range n, y x_1 x_2 x x_3 * t x x_1 x_2 x_3 = -∑ x ∈ range n, ∑ x_1 ∈ range n, ∑ x_2 ∈ range n, ∑ x_3 ∈ range n, y x x_2 x_1 x_3 * t x x_1 x_2 x_3
    --> e : ∑ x ∈ range n, ∑ x_1 ∈ range n, ∑ x_2 ∈ range n, ∑ x_3 ∈ range n, y x x_2 x_3 x_1 * t x x_1 x_2 x_3 = -∑ x ∈ range n, ∑ x_1 ∈ range n, ∑ x_2 ∈ range n, ∑ x_3 ∈ range n, y x x_1 x_3 x_2 * t x x_1 x_2 x_3
    --> f : ∑ x ∈ range n, ∑ x_1 ∈ range n, ∑ x_2 ∈ range n, ∑ x_3 ∈ range n, y x_1 x_2 x_3 x * t x x_1 x_2 x_3 = -∑ x ∈ range n, ∑ x_1 ∈ range n, ∑ x_2 ∈ range n, ∑ x_3 ∈ range n, y x x_2 x_3 x_1 * t x x_1 x_2 x_3
    --> ⊢ (long)
    refine ⟨?_,?_,?_⟩ <;> linarith
  simp only [this]; /-> ⊢ 4 * (3 * (2 * N4 n y t)) = 24 * N4 n y t -/ ring
section
variable (hF:Facts)
include hF
lemma sec4 {t} (h:Anti t) (P:Par t) (l:el t=0) : 0≤∑ c ∈ Finset.range (nA), ∑ d ∈ Finset.range (nA), qq nA (Wk 1 1) (sl t c d) (sl t c d) := by
  let x i := t (ls4 i 0) (ls4 i 1) (ls4 i 2) (ls4 i 3)
  have e : ∀ a b c d,a<nA → b<nA → c<nA → d<nA → t a b c d=sg4 a b c d*cut nD4 x (ix4 a b c d) := by
    apply sort4
    --> ⊢ ∀ (a b c d : ℕ), (a < nA → …) → b < nA → a < nA → c < nA → d < nA → t b a c d = sg4 b a c d * cut nD4 x (ix4 b a c d)
    · intro a b c d k B A C D; rw [h.p,sg4A.p,k A B C D,(hF.2.2.2.2.2.2.2.2.2.2.2.2.2.2.2.2.2.2.2.2.2.2.2.2.2.2.2.2.2.2.2.2.2.2.1 a A b B c C d D).1]; /-> a b c d : ℕ;  k : a < nA → b < nA → c < nA → d < nA → t a b c d = sg4 a b c d * cut nD4 x (ix4 a b c d);  B : b < nA;  A : a < nA;  C : c < nA;  D : d < nA  ⊢ -(sg4 a b c d * cut nD4 x (ix4 b a c d)) = -sg4 a b c d * cut nD4 x (ix4 b a c d) -/ ring
    --> ⊢ ∀ (a b c d : ℕ), (a < nA → …) → a < nA → c < nA → b < nA → d < nA → t a c b d = sg4 a c b d * cut nD4 x (ix4 a c b d)
    · intro a b c d k A C B D; rw [h.q,sg4A.q,k A B C D,(hF.2.2.2.2.2.2.2.2.2.2.2.2.2.2.2.2.2.2.2.2.2.2.2.2.2.2.2.2.2.2.2.2.2.2.1 a A b B c C d D).2.1]; /-> a b c d : ℕ;  k : a < nA → b < nA → c < nA → d < nA → t a b c d = sg4 a b c d * cut nD4 x (ix4 a b c d);  A : a < nA;  C : c < nA;  B : b < nA;  D : d < nA  ⊢ -(sg4 a b c d * cut nD4 x (ix4 a c b d)) = -sg4 a b c d * cut nD4 x (ix4 a c b d) -/ ring
    --> ⊢ ∀ (a b c d : ℕ), (a < nA → …) → a < nA → b < nA → d < nA → c < nA → t a b d c = sg4 a b d c * cut nD4 x (ix4 a b d c)
    · intro a b c d k A B D C; rw [h.r,sg4A.r,k A B C D,(hF.2.2.2.2.2.2.2.2.2.2.2.2.2.2.2.2.2.2.2.2.2.2.2.2.2.2.2.2.2.2.2.2.2.2.1 a A b B c C d D).2.2]; /-> a b c d : ℕ;  k : a < nA → b < nA → c < nA → d < nA → t a b c d = sg4 a b c d * cut nD4 x (ix4 a b c d);  A : a < nA;  B : b < nA;  D : d < nA;  C : c < nA  ⊢ -(sg4 a b c d * cut nD4 x (ix4 a b d c)) = -sg4 a b c d * cut nD4 x (ix4 a b d c) -/ ring
    --> ⊢ ∀ (a b c d : ℕ), a ≤ b → b ≤ c → c ≤ d → …
    intro a b c d p q r A B C D
    --> a b c d : ℕ;  p : a ≤ b;  q : b ≤ c;  r : c ≤ d;  A : a < nA;  B : b < nA;  C : c < nA;  D : d < nA
    rcases p.eq_or_lt with rfl|p; /-> p : a ≤ a;  q : a ≤ c;  B : a < nA  ⊢ t a a c d = sg4 a a c d * cut nD4 x (ix4 a a c d) -/ simp [h.z,sg4A.z]
    --> p : a < b
    rcases q.eq_or_lt with rfl|q; /-> q : b ≤ b;  r : b ≤ d;  C : b < nA  ⊢ t a b b d = sg4 a b b d * cut nD4 x (ix4 a b b d) -/ simp [h.z,sg4A.z]
    --> q : b < c
    rcases r.eq_or_lt with rfl|r; /-> r : c ≤ c;  D : c < nA  ⊢ t a b c c = sg4 a b c c * cut nD4 x (ix4 a b c c) -/ simp [h.z,sg4A.z]
    --> r : c < d
    rcases hF.2.2.2.2.2.2.2.2.2.2.2.2.2.2.2.2.2.2.2.2.2.2.2.2.2.2.2.2.2.2.2.2.2.2.2.1 d D c r b q a p with k|k
    --> k : xo (xo (irL a) (irL b)) (xo (irL c) (irL d)) % 3 = 0 ∧ ix4 a b c d = nD4
    · simp [cut,k.2,P a A b B c C d D k.1]
    --> k : ix4 a b c d < nD4 ∧ ls4 (ix4 a b c d) 0 = a ∧ ls4 (ix4 a b c d) 1 = b ∧ ls4 (ix4 a b c d) 2 = c ∧ ls4 (ix4 a b c d) 3 = d
    · simp [cut,x,k,sg4,sg3,sg,p,q,r,p.trans q,q.trans r,(p.trans q).trans r]
  have k : 0≤∑ i ∈ Finset.range (nD4), ∑ j ∈ Finset.range (nD4), x i*(4*ell i*ell j+∑ z ∈ Finset.range (nA*nA), gm nA (ix4 · · (z/nA) (z%nA)) (sg4 · · (z/nA) (z%nA)) (Wk 1 1) i j)*x j := hF.2.2.2.2.2.2.2.2.2.2.2.2.2.2.2.2.2.2.2.2.2.2.2.2.2.2.2.2.2.2.2.2.2.2.2.2.2.1 x
  have z : ∑ i ∈ Finset.range (nD4), ∑ j ∈ Finset.range (nD4), x i*(4*ell i*ell j)*x j=4*(el t*el t) := by rw [el,sum_mul_sum]; simp only [mul_sum,x]; refine Finset.sum_congr rfl fun i hi => Finset.sum_congr rfl fun j hj => ?_; /-> i : ℕ;  hi : i ∈ range nD4;  j : ℕ;  hj : j ∈ range nD4  ⊢ t (ls4 i 0) (ls4 i 1) (ls4 i 2) (ls4 i 3) * (4 * ell i * ell j) * t (ls4 j 0) (ls4 j 1) (ls4 j 2) (ls4 j 3) = 4 * (ell i * t (ls4 i 0) (ls4 i 1) (ls4 i 2) (ls4 i 3) * (ell j * t (ls4 j 0) (ls4 j 1) (ls4 j 2) (ls4 j 3))) -/ ring
  simp only [mul_add,add_mul,sum_add_distrib,z,l,mul_zero,zero_add,mul_sum,sum_mul] at k
  --> k : 0 ≤ ∑ x_1 ∈ range nD4, ∑ x_2 ∈ range nD4, ∑ i ∈ range (nA * nA), x x_1 * gm nA (fun x1 x2 => ix4 x1 x2 (i / nA) (i % nA)) (fun x1 x2 => sg4 x1 x2 (i / nA) (i % nA)) (Wk 1 1) x_1 x_2 * x x_2
  refine k.trans_eq ?_; rw [sw3,← sdm nA nA]; refine Finset.sum_congr rfl fun z hz => ?_; have hz := mem_range.1 hz
  --> z : ℕ;  hz✝ : z ∈ range (nA * nA);  hz : z < nA * nA
  --> ⊢ ∑ a ∈ range nD4, ∑ b ∈ range nD4, x a * gm nA (fun x1 x2 => ix4 x1 x2 (z / nA) (z % nA)) (fun x1 x2 => sg4 x1 x2 (z / nA) (z % nA)) (Wk 1 1) a b * x b = qq nA (Wk 1 1) (sl t (z / nA) (z % nA)) (sl t (z / nA) (z % nA))
  exact gme _ _ _ _ _ _ _ fun a A b B => e _ _ _ _ A B (Nat.div_lt_of_lt_mul hz) (Nat.mod_lt _ (by omega))
lemma sec3 {t} (h:Anti t) (d) : 0≤∑ c ∈ Finset.range (nA), qq nA (Wk (3/2) 2) (sl t c d) (sl t c d) := by
  let x i := t (ls3 i 0) (ls3 i 1) (ls3 i 2) d
  have e : ∀ a b c,a<nA → b<nA → c<nA → t a b c d=sg3 a b c*cut nD3 x (ix3 a b c) := by
    unfold sg3; apply sort3
    --> ⊢ ∀ (a b c : ℕ), (a < nA → b < nA → c < nA → t a b c d = sg a b * sg a c * sg b c * cut nD3 x (ix3 a b c)) → b < nA → a < nA → c < nA → t b a c d = sg b a * sg b c * sg a c * cut nD3 x (ix3 b a c)
    · intro a b c k B A C; rw [h.p,sgA a b,k A B C,(hF.2.2.2.2.2.2.2.2.2.2.2.2.2.2.2.2.2.2.2.2.2.2.2.2.2.2.2.2.2.2.2.2.1 a A b B c C).1]; /-> a b c : ℕ;  k : a < nA → b < nA → c < nA → t a b c d = sg a b * sg a c * sg b c * cut nD3 x (ix3 a b c);  B : b < nA;  A : a < nA;  C : c < nA  ⊢ -(sg a b * sg a c * sg b c * cut nD3 x (ix3 b a c)) = -sg a b * sg b c * sg a c * cut nD3 x (ix3 b a c) -/ ring
    --> ⊢ ∀ (a b c : ℕ), (a < nA → b < nA → c < nA → t a b c d = sg a b * sg a c * sg b c * cut nD3 x (ix3 a b c)) → a < nA → c < nA → b < nA → t a c b d = sg a c * sg a b * sg c b * cut nD3 x (ix3 a c b)
    · intro a b c k A C B; rw [h.q,sgA b c,k A B C,(hF.2.2.2.2.2.2.2.2.2.2.2.2.2.2.2.2.2.2.2.2.2.2.2.2.2.2.2.2.2.2.2.2.1 a A b B c C).2]; /-> a b c : ℕ;  k : a < nA → b < nA → c < nA → t a b c d = sg a b * sg a c * sg b c * cut nD3 x (ix3 a b c);  A : a < nA;  C : c < nA;  B : b < nA  ⊢ -(sg a b * sg a c * sg b c * cut nD3 x (ix3 a c b)) = sg a c * sg a b * -sg b c * cut nD3 x (ix3 a c b) -/ ring
    --> ⊢ ∀ (a b c : ℕ), a ≤ b → b ≤ c → a < nA → b < nA → c < nA → t a b c d = sg a b * sg a c * sg b c * cut nD3 x (ix3 a b c)
    intro a b c p q A B C
    --> a b c : ℕ;  p : a ≤ b;  q : b ≤ c;  A : a < nA;  B : b < nA;  C : c < nA
    rcases p.eq_or_lt with rfl|p; /-> p : a ≤ a;  q : a ≤ c;  B : a < nA  ⊢ t a a c d = sg a a * sg a c * sg a c * cut nD3 x (ix3 a a c) -/ simp [h.z,sgA.z]
    --> p : a < b
    rcases q.eq_or_lt with rfl|q; /-> q : b ≤ b;  C : b < nA  ⊢ t a b b d = sg a b * sg a b * sg b b * cut nD3 x (ix3 a b b) -/ simp [h.z,sgA.z]
    --> q : b < c
    have k := hF.2.2.2.2.2.2.2.2.2.2.2.2.2.2.2.2.2.2.2.2.2.2.2.2.2.2.2.2.2.2.2.2.2.1 c C b q a p; /-> k : ix3 a b c < nD3 ∧ ls3 (ix3 a b c) 0 = a ∧ ls3 (ix3 a b c) 1 = b ∧ ls3 (ix3 a b c) 2 = c -/ simp [cut,x,k,sg,p,q,p.trans q]
  have k : 0≤∑ i ∈ Finset.range (nD3), ∑ j ∈ Finset.range (nD3), x i*(∑ z ∈ Finset.range (nA), gm nA (ix3 · · z) (sg3 · · z) (Wk (3/2) 2) i j)*x j := hF.2.2.2.2.2.2.2.2.2.2.2.2.2.2.2.2.2.2.2.2.2.2.2.2.2.2.2.2.2.2.2.2.2.2.2.2.1 x
  simp only [mul_sum,sum_mul] at k
  --> k : 0 ≤ ∑ x_1 ∈ range nD3, ∑ x_2 ∈ range nD3, ∑ i ∈ range nA, x x_1 * gm nA (fun x1 x2 => ix3 x1 x2 i) (fun x1 x2 => sg3 x1 x2 i) (Wk (3 / 2) 2) x_1 x_2 * x x_2
  refine k.trans_eq ?_; rw [sw3]; refine Finset.sum_congr rfl fun z hz => ?_
  --> z : ℕ;  hz : z ∈ range nA
  --> ⊢ ∑ a ∈ range nD3, ∑ b ∈ range nD3, x a * gm nA (fun x1 x2 => ix3 x1 x2 z) (fun x1 x2 => sg3 x1 x2 z) (Wk (3 / 2) 2) a b * x b = qq nA (Wk (3 / 2) 2) (sl t z d) (sl t z d)
  exact gme _ _ _ _ _ _ _ fun a A b B => e _ _ _ A B (mem_range.1 hz)
lemma crude {t} (h:Anti t) (P:Par t) (l:el t=0) {n} (L:nA≤n) : 0≤∑ c ∈ Finset.range (n), ∑ d ∈ Finset.range (n), wN n (sl t c d) := by
  let I := range nA; let O := Ico nA n; let R := range n
  let w (C D:Finset ℕ) := ∑ c∈C,∑ d∈D,qq nA WW (sl t c d) (sl t c d)
  let α (B C D:Finset ℕ) := ∑ c∈C,∑ d∈D,∑ b∈B,∑ a ∈ Finset.range (nA), ∑ e ∈ Finset.range (nA), t a b c d*AE a e*t e b c d
  let ν (A B C D:Finset ℕ) := ∑ c∈C,∑ d∈D,∑ a∈A,∑ b∈B,t a b c d*t a b c d
  have w1 : w O I=w I O := by simp only [w,qq,sl]; rw [sum_comm]; refine Finset.sum_congr rfl fun c hc => Finset.sum_congr rfl fun d hd => Finset.sum_congr rfl fun a ha => Finset.sum_congr rfl fun b hb => Finset.sum_congr rfl fun e he => Finset.sum_congr rfl fun f hf => ?_; rw [h.r a b c d,h.r e f c d]; /-> c : ℕ;  hc : c ∈ I;  d : ℕ;  hd : d ∈ O;  a : ℕ;  ha : a ∈ range nA;  b : ℕ;  hb : b ∈ range nA;  e : ℕ;  he : e ∈ range nA;  f : ℕ;  hf : f ∈ range nA  ⊢ -t a b c d * WW a b e f * -t e f c d = t a b c d * WW a b e f * t e f c d -/ ring
  have a1 (B) : α B O I=α B I O := by simp only [α]; rw [sum_comm]; refine Finset.sum_congr rfl fun c hc => Finset.sum_congr rfl fun d hd => Finset.sum_congr rfl fun b hb => Finset.sum_congr rfl fun a ha => Finset.sum_congr rfl fun e he => ?_; rw [h.r a b c d,h.r e b c d]; /-> c : ℕ;  hc : c ∈ I;  d : ℕ;  hd : d ∈ O;  b : ℕ;  hb : b ∈ B;  a : ℕ;  ha : a ∈ range nA;  e : ℕ;  he : e ∈ range nA  ⊢ -t a b c d * AE a e * -t e b c d = t a b c d * AE a e * t e b c d -/ ring
  have a2 (D) : α O I D=α I O D := by simp only [α]; rw [sw3 I D O,sw3 O D I,sum_comm]; refine Finset.sum_congr rfl fun b hb => Finset.sum_congr rfl fun c hc => Finset.sum_congr rfl fun d hd => Finset.sum_congr rfl fun a ha => Finset.sum_congr rfl fun e he => ?_; rw [h.q a b c d,h.q e b c d]; /-> b : ℕ;  hb : b ∈ I;  c : ℕ;  hc : c ∈ O;  d : ℕ;  hd : d ∈ D;  a : ℕ;  ha : a ∈ range nA;  e : ℕ;  he : e ∈ range nA  ⊢ -t a b c d * AE a e * -t e b c d = t a b c d * AE a e * t e b c d -/ ring
  have n1 (C D) : ν O I C D=ν I O C D := by simp only [ν]; refine Finset.sum_congr rfl fun c hc => Finset.sum_congr rfl fun d hd => ?_; rw [sum_comm]; refine Finset.sum_congr rfl fun a ha => Finset.sum_congr rfl fun b hb => ?_; rw [h.p a b]; /-> c : ℕ;  hc : c ∈ C;  d : ℕ;  hd : d ∈ D;  a : ℕ;  ha : a ∈ I;  b : ℕ;  hb : b ∈ O  ⊢ -t a b c d * -t a b c d = t a b c d * t a b c d -/ ring
  have n2 (A D) : ν A O I D=ν A I O D := by simp only [ν]; rw [sw4 I D A O,sw4 O D A I]; refine Finset.sum_congr rfl fun a ha => ?_; rw [sum_comm]; refine Finset.sum_congr rfl fun b hb => Finset.sum_congr rfl fun c hc => Finset.sum_congr rfl fun d hd => ?_; rw [h.q a b c]; /-> a : ℕ;  ha : a ∈ A;  b : ℕ;  hb : b ∈ I;  c : ℕ;  hc : c ∈ O;  d : ℕ;  hd : d ∈ D  ⊢ -t a b c d * -t a b c d = t a b c d * t a b c d -/ ring
  have n3 (A B) : ν A B O I=ν A B I O := by simp only [ν]; rw [sum_comm]; refine Finset.sum_congr rfl fun c hc => Finset.sum_congr rfl fun d hd => Finset.sum_congr rfl fun a ha => Finset.sum_congr rfl fun b hb => ?_; rw [h.r a b c d]; /-> c : ℕ;  hc : c ∈ I;  d : ℕ;  hd : d ∈ O;  a : ℕ;  ha : a ∈ A;  b : ℕ;  hb : b ∈ B  ⊢ -t a b c d * -t a b c d = t a b c d * t a b c d -/ ring
  have e (C D u v) : ∑ c∈C,∑ d∈D,qq nA (Wk u v) (sl t c d) (sl t c d)=w C D+4*u*α I C D+2*v*gam*ν I I C D := by
    simp only [qW (h.an _ _) le_rfl,sum_add_distrib,← mul_sum]; /-> ⊢ ∑ x ∈ C, ∑ x_1 ∈ D, qq nA WW (sl t x x_1) (sl t x x_1) + 4 * u * ∑ i ∈ C, ∑ i_1 ∈ D, lq AE nA nA (sl t i i_1) (sl t i i_1) + 2 * v * gam * ∑ i ∈ C, ∑ i_1 ∈ D, nn nA (sl t i i_1) (sl t i i_1) = … -/ rfl
  have s4 := (sec4 hF h P l).trans_eq (e I I _ _)
  --> s4 : 0 ≤ w I I + 4 * 1 * α I I I + 2 * 1 * gam * ν I I I I
  have s3 := le_of_le_of_eq (a:=0) (by rw [sum_comm]; exact sum_nonneg fun d _ => sec3 hF h d) (e I O (3/2) 2)
  --> s3 : 0 ≤ w I O + 4 * (3 / 2) * α I I O + 2 * 2 * gam * ν I I I O
  have s2 := le_of_le_of_eq (a:=0) (sum_nonneg fun c _ => sum_nonneg fun d _ => by
    --> c : ℕ;  x✝¹ : c ∈ O;  d : ℕ;  x✝ : d ∈ O  ⊢ 0 ≤ qq nA (Wk 3 6) (sl t c d) (sl t c d)
    refine (hF.2.2.2.2.2.2.2.2.2.2.2.2.2.2.2.2.2.2.2.2.2.2.2.2.2.2.2.2.2.2.2.1 fun i => t (i/nA) (i%nA) c d).trans_eq ?_
    --> ⊢ ∑ i ∈ range (nA * nA), ∑ j ∈ range (nA * nA), t (i / nA) (i % nA) c d * (fun i j => W2 (i / nA) (i % nA) (j / nA) (j % nA)) i j * t (j / nA) (j % nA) c d = …
    rw [sdm nA nA fun a b => ∑ j ∈ Finset.range (nA*nA), t a b c d*W2 a b (j/nA) (j%nA)*t (j/nA) (j%nA) c d]; unfold qq; refine Finset.sum_congr rfl fun a ha => Finset.sum_congr rfl fun b hb => ?_
    --> a : ℕ;  ha : a ∈ range nA;  b : ℕ;  hb : b ∈ range nA
    --> ⊢ ∑ j ∈ range (nA * nA), t a b c d * W2 a b (j / nA) (j % nA) * t (j / nA) (j % nA) c d = ∑ e ∈ range nA, ∑ f ∈ range nA, sl t c d a b * Wk 3 6 a b e f * sl t c d e f
    rw [sdm nA nA fun e f => t a b c d*W2 a b e f*t e f c d]
    --> ⊢ ∑ a_1 ∈ range nA, ∑ b_1 ∈ range nA, t a b c d * W2 a b a_1 b_1 * t a_1 b_1 c d = …
    simp only [W2,mul_add,add_mul,sum_add_distrib]; simp [dl,mem_range.1 ha,mem_range.1 hb,sl,h.p a b]) (e O O 3 6)
  --> s2 : 0 ≤ w O O + 4 * 3 * α I O O + 2 * 6 * gam * ν I I O O
  have s1 : 0≤α O O O+2*gam*ν I O O O := by
    simp only [α,ν,sum_comm (s:=I) (t:=O)]; simp only [I,mul_sum,← sum_add_distrib]
    --> ⊢ 0 ≤ ∑ x ∈ O, ∑ x_1 ∈ O, ∑ x_2 ∈ O, ∑ x_3 ∈ range nA, (∑ e ∈ range nA, t x_3 x_2 x x_1 * AE x_3 e * t e x_2 x x_1 + 2 * gam * (t x_3 x_2 x x_1 * t x_3 x_2 x x_1))
    refine sum_nonneg fun c _ => sum_nonneg fun d _ => sum_nonneg fun b _ => (hF.2.2.2.2.2.2.2.2.2.2.2.2.2.2.2.2.2.2.2.2.2.2.2.2.2.2.2.2.2.2.1 (t · b c d)).trans_eq ?_
    --> c : ℕ;  x✝² : c ∈ O;  d : ℕ;  x✝¹ : d ∈ O;  b : ℕ;  x✝ : b ∈ O
    --> ⊢ ∑ i ∈ range nA, ∑ j ∈ range nA, t i b c d * (fun a b => AE a b + 2 * gam * dl a b) i j * t j b c d = ∑ x ∈ range nA, (∑ e ∈ range nA, t x b c d * AE x e * t e b c d + 2 * gam * (t x b c d * t x b c d))
    refine Finset.sum_congr rfl fun a ha => ?_; simp [mul_add,add_mul,sum_add_distrib,dl,mem_range.1 ha]; /-> a : ℕ;  ha : a ∈ range nA  ⊢ t a b c d * (2 * gam) * t a b c d = 2 * gam * (t a b c d * t a b c d) -/ ring
  have s0 : 0≤gam*ν O O O O := mul_nonneg (hF.2.2.2.2.2.2.2.2.2.2.2.2.2.2.2.2.2.2.2.2.2.2.2.2.2.2.1).2.1 (by simp only [ν,← sq]; /-> ⊢ 0 ≤ ∑ x ∈ O, ∑ x_1 ∈ O, ∑ x_2 ∈ O, ∑ x_3 ∈ O, t x_2 x_3 x x_1 ^ 2 -/ positivity)
  have sp (f:ℕ→ℝ) : ∑ a∈R,f a=∑ a∈I,f a+∑ a∈O,f a := (sum_range_add_sum_Ico f L).symm
  have x : ∑ c ∈ Finset.range (n), ∑ d ∈ Finset.range (n), wN n (sl t c d)=w R R+4*α R R R+2*gam*ν R R R R := by
    simp only [wN,sum_add_distrib,← mul_sum]; /-> ⊢ ∑ x ∈ range n, ∑ x_1 ∈ range n, qq nA WW (sl t x x_1) (sl t x x_1) + 4 * ∑ i ∈ range n, ∑ i_1 ∈ range n, lq AE nA n (sl t i i_1) (sl t i i_1) + 2 * gam * ∑ i ∈ range n, ∑ i_1 ∈ range n, nn n (sl t i i_1) (sl t i i_1) = … -/ rfl
  let T (f:Finset ℕ→ℝ) := f I+f O
  have x1 : w R R=T fun C => T (w C) := by simp only [T,w,sp,sum_add_distrib] <;> ring
  have x2 : α R R R=T fun B => T fun C => T (α B C) := by simp only [T,α,sp,sum_add_distrib]; ring
  have x3 : ν R R R R=T fun A => T fun B => T fun C => T (ν A B C) := by simp only [T,ν,sp,sum_add_distrib]; ring
  rw [x,x1,x2,x3]; simp only [T,w1,a1,a2,n1,n2,n3]; /-> ⊢ 0 ≤ w I I + w I O + (w I O + w O O) + 4 * (α I I I + α I I O + (α I I O + α I O O) + (α I I O + α I O O + (α I O O + α O O O))) + 2 * gam * (ν I I I I + ν I I I O + (ν I I I O + ν I I O O) + (ν I I I O + ν I I O O + (ν I I O O + ν I O O O)) + (ν I I I O + ν I I O O + (ν I I O O + ν I O O O) + (ν I I O O + ν I O O O + (ν I O O O + ν O O O O)))) -/ linarith only [s0,s1,s2,s3,s4]
lemma bLF {x y} (h:An x) (k:An y) (A:M2) (z:∀ a<ML,∀ b<ML,irL a=irL b ∨ A a b=0) : bq sL (bk sL (LF A)) x y=lq A ML ML x y := by
  have := qb (okL hF) h k (LF A) fun a ha b hb e he f hf => ⟨by unfold LF; ring,by unfold LF; ring,fun (n:xo (irL a) (irL b)≠xo (irL e) (irL f)) => by
    --> a : ℕ;  ha : a < sL.M;  b : ℕ;  hb : b < sL.M;  e : ℕ;  he : e < sL.M;  f : ℕ;  hf : f < sL.M
    --> n : xo (irL a) (irL b) ≠ xo (irL e) (irL f)  ⊢ x a b * LF A a b e f * y e f = 0
    have p := z a ha e he; have q := z a ha f hf; have r := z b hb e he; have s := z b hb f hf; have c := xc' (irL a) (irL b)
    --> p : irL a = irL e ∨ A a e = 0;  q : irL a = irL f ∨ A a f = 0;  r : irL b = irL e ∨ A b e = 0
    --> s : irL b = irL f ∨ A b f = 0;  c : xo (irL a) (irL b) = xo (irL b) (irL a)
    have : LF A a b e f=0 := by clear z; unfold LF dl; /-> ⊢ ((A a e * if b = f then 1 else 0) + (if a = e then 1 else 0) * A b f - A a f * if b = e then 1 else 0) - (if a = f then 1 else 0) * A b e = 0 -/ grind (splits:=40)
    simp [this]⟩
  --> this : qq sL.M (LF A) x y = 4 * bq sL (bk sL (LF A)) x y
  rw [qLF h k] at this; /-> this : 4 * lq A sL.M sL.M x y = 4 * bq sL (bk sL (LF A)) x y -/ exact (mul_left_cancel₀ (by norm_num) this).symm
lemma kM {x y} (h:An x) (k:An y) : kN ML x y=bq sL KL x y := by
  rw [kN,← lqd,← bLF hF h k CC fun a A b B => (hF.2.2.2.2.2.2.2.2.2.2.2.2.2.2.2.2.2.2.2.2.2.2.2.2.2.2.2.1 a A b B).2.imp id And.left,← bLF hF h k dl (by intro a _ b _; unfold dl; /-> a : ℕ;  a✝¹ : a < ML;  b : ℕ;  a✝ : b < ML  ⊢ irL a = irL b ∨ (if a = b then 1 else 0) = 0 -/ grind)]
  --> ⊢ bq sL (bk sL (LF CC)) x y / 3 + kap / 2 * bq sL (bk sL (LF dl)) x y + bq sL FK x y = bq sL KL x y
  simp only [bq,mul_sum,sum_div,← sum_add_distrib]; refine Finset.sum_congr rfl fun s hs => Finset.sum_congr rfl fun p hp => Finset.sum_congr rfl fun q hq => ?_; simp only [KL,bk,LF,lfC,lfD,FK,sL]; /-> s : ℕ;  hs : s ∈ range 4;  p : ℕ;  hp : p ∈ range (sL.np s);  q : ℕ;  hq : q ∈ range (sL.np s)  ⊢ (long) -/ ring
lemma kw {x} (h:An x) {n} (L:ML≤n) : wN n x≤4*kN n x x := by
  have l := (hF.2.2.2.2.2.2.2.2.2.2.2.2.2.2.2.2.2.2.2.2.2.2.2.2.2.2.1).1
  --> l : nA ≤ ML
  have a : wN ML x≤4*kN ML x x := by
    have b := qb (okL hF) h h (Wk 0 0) fun a _ b _ e _ f _ => by
      --> a : ℕ;  x✝³ : a < sL.M;  b : ℕ;  x✝² : b < sL.M;  e : ℕ;  x✝¹ : e < sL.M;  f : ℕ;  x✝ : f < sL.M
      --> ⊢ Wk 0 0 b a e f = -Wk 0 0 a b e f ∧ Wk 0 0 a b f e = -Wk 0 0 a b e f ∧ (xo (sL.ir a) (sL.ir b) ≠ xo (sL.ir e) (sL.ir f) → x a b * Wk 0 0 a b e f * x e f = 0)
      simp only [Wk,zero_mul,zero_div,add_zero,WE]
      --> ⊢ ((if b < nA ∧ a < nA ∧ e < nA ∧ f < nA then WW b a e f else 0) = -if a < nA ∧ b < nA ∧ e < nA ∧ f < nA then WW a b e f else 0) ∧ ((if a < nA ∧ b < nA ∧ f < nA ∧ e < nA then WW a b f e else 0) = -if a < nA ∧ b < nA ∧ e < nA ∧ f < nA then WW a b e f else 0) ∧ (… → (x a b * if a < nA ∧ b < nA ∧ e < nA ∧ f < nA then WW a b e f else 0) * x e f = 0)
      by_cases A:a<nA; swap; /-> A : ¬a < nA -/ simp [A]
      --> A : a < nA
      by_cases B:b<nA; swap; /-> B : ¬b < nA -/ simp [B]
      --> B : b < nA
      by_cases E:e<nA; swap; /-> E : ¬e < nA -/ simp [E]
      --> E : e < nA
      by_cases F:f<nA; swap; /-> F : ¬f < nA -/ simp [F]
      --> F : f < nA
      have k := hF.2.2.2.2.2.2.2.2.2.2.2.2.2.2.2.2.2.2.2.2.2.2.2.2.2.2.2.2.1 a A b B e E f F; simp only [A,B,E,F,and_self,if_true]
      --> k : WW b a e f = -WW a b e f ∧ WW a b f e = -WW a b e f ∧ (xo (irL a) (irL b) = xo (irL e) (irL f) ∨ WW a b e f = 0)
      --> ⊢ WW b a e f = -WW a b e f ∧ WW a b f e = -WW a b e f ∧ (… → x a b * WW a b e f * x e f = 0)
      exact ⟨k.1,k.2.1,fun n => by simp [k.2.2.resolve_left n]⟩
    --> b : qq sL.M (Wk 0 0) x x = 4 * bq sL (bk sL (Wk 0 0)) x x
    rw [qW h (n:=sL.M) l] at b
    --> b : qq nA WW x x + 4 * 0 * lq AE nA sL.M x x + 2 * 0 * gam * nn sL.M x x = 4 * bq sL (bk sL (Wk 0 0)) x x
    have c := bLF hF h h AE fun a A b B => (hF.2.2.2.2.2.2.2.2.2.2.2.2.2.2.2.2.2.2.2.2.2.2.2.2.2.2.2.1 a A b B).2.imp id And.right
    --> c : bq sL (bk sL (LF AE)) x x = lq AE ML ML x x
    have d := bLF hF h h dl (by intro a _ b _; /-> a : ℕ;  a✝¹ : a < ML;  b : ℕ;  a✝ : b < ML  ⊢ irL a = irL b ∨ dl a b = 0 -/ by_cases z:a=b <;> simp [dl,z])
    --> d : bq sL (bk sL (LF dl)) x x = lq dl ML ML x x
    have e : lq AE ML ML x x=lq AE nA ML x x := sum_congr rfl fun _ _ => AEs l _
    have f : 0≤bq sL KL x x-bq sL (bk sL (Wk 0 0)) x x-bq sL (bk sL (LF AE)) x x-gam/2*bq sL (bk sL (LF dl)) x x := by
      simp only [bq,mul_sum,← sum_sub_distrib]
      refine sum_nonneg fun s hs => (hF.2.2.2.2.2.2.2.2.2.2.2.2.2.2.2.2.2.2.2.2.2.2.2.2.2.2.2.2.2.2.2.2.2.2.2.2.2.2.1 s (mem_range.1 hs) fun p => x (paL s p) (pbL s p)).trans_eq ?_
      --> s : ℕ;  hs : s ∈ range 4  ⊢ (long)
      refine Finset.sum_congr rfl fun p hp => Finset.sum_congr rfl fun q hq => ?_; simp only [bk,Wk,LF,lfA,lfD,sL]; /-> p : ℕ;  hp : p ∈ range (sL.np s);  q : ℕ;  hq : q ∈ range (sL.np s)  ⊢ (long) -/ ring
    rw [c,d,e,lqd] at f; rw [kM hF h h,wN]; /-> f : 0 ≤ bq sL KL x x - bq sL (bk sL (Wk 0 0)) x x - lq AE nA ML x x - gam / 2 * nn ML x x  ⊢ qq nA WW x x + 4 * lq AE nA ML x x + 2 * gam * nn ML x x ≤ 4 * bq sL KL x x -/ linarith
  let O := Ico ML n
  have sp (f:ℕ→ℝ) : ∑ a ∈ Finset.range (n), f a=∑ a ∈ Finset.range (ML), f a+∑ a∈O,f a := (sum_range_add_sum_Ico f L).symm
  have s : ∑ a∈O,∑ b ∈ Finset.range (ML), x a b*x a b=∑ b∈O,∑ a ∈ Finset.range (ML), x a b*x a b := by refine Finset.sum_congr rfl fun a ha => Finset.sum_congr rfl fun b hb => ?_; rw [h a b]; /-> a : ℕ;  ha : a ∈ O;  b : ℕ;  hb : b ∈ range ML  ⊢ x a b * x a b = -x a b * -x a b -/ ring
  have o : 0≤(kap-gam)*∑ a∈O,∑ b∈O,x a b*x a b := mul_nonneg (sub_nonneg.2 (hF.2.2.2.2.2.2.2.2.2.2.2.2.2.2.2.2.2.2.2.2.2.2.2.2.2.2.1).2.2) (by simp only [← sq]; /-> ⊢ 0 ≤ ∑ x_1 ∈ O, ∑ x_2 ∈ O, x x_1 x_2 ^ 2 -/ positivity)
  have m : 0≤∑ b∈O,((∑ a ∈ Finset.range (ML), ∑ e ∈ Finset.range (ML), x a b*CC a e*x e b)/3-(∑ a ∈ Finset.range (nA), ∑ e ∈ Finset.range (nA), x a b*AE a e*x e b)+(kap-gam)*∑ a ∈ Finset.range (ML), x a b*x a b) := by
    refine sum_nonneg fun b _ => (hF.2.2.2.2.2.2.2.2.2.2.2.2.2.2.2.2.2.2.2.2.2.2.2.2.2.2.2.2.2.1 (x · b)).trans_eq ?_
    --> b : ℕ;  x✝ : b ∈ O
    --> ⊢ ∑ i ∈ range ML, ∑ j ∈ range ML, x i b * (fun a b => CC a b / 3 - AE a b + (kap - gam) * dl a b) i j * x j b = … + …
    simp only [← sq]; rw [← AEs l,← qdl]; simp only [mul_sum,sum_div,← sum_sub_distrib,← sum_add_distrib]; refine Finset.sum_congr rfl fun a ha => Finset.sum_congr rfl fun e he => ?_; /-> a : ℕ;  ha : a ∈ range ML;  e : ℕ;  he : e ∈ range ML  ⊢ x a b * (CC a e / 3 - AE a e + (kap - gam) * dl a e) * x e b = x a b * CC a e * x e b / 3 - x a b * AE a e * x e b + (kap - gam) * (x a b * dl a e * x e b) -/ ring
  simp only [sum_add_distrib,sum_sub_distrib,← mul_sum,← sum_div] at m
  --> m : 0 ≤ (∑ i ∈ O, ∑ a ∈ range ML, ∑ e ∈ range ML, x a i * CC a e * x e i) / 3 - ∑ x_1 ∈ O, ∑ a ∈ range nA, ∑ e ∈ range nA, x a x_1 * AE a e * x e x_1 + (kap - gam) * ∑ i ∈ O, ∑ a ∈ range ML, x a i * x a i
  simp only [wN,kN,lq,nn,sp,sum_add_distrib] at a ⊢; rw [s,sum_comm (t:=O)]; /-> a : qq nA WW x x + 4 * ∑ b ∈ range ML, ∑ a ∈ range nA, ∑ e ∈ range nA, x a b * AE a e * x e b + 2 * gam * ∑ a ∈ range ML, ∑ b ∈ range ML, x a b * x a b ≤ 4 * ((∑ b ∈ range ML, ∑ a ∈ range ML, ∑ e ∈ range ML, x a b * CC a e * x e b) / 3 + kap / 2 * ∑ a ∈ range ML, ∑ b ∈ range ML, x a b * x a b + bq sL FK x x)  ⊢ (long) -/ linarith
lemma HNv {t} (h:Anti t) {n} (L:ML≤n) : HN n t vv=2*N4 ML (YY sL KL) t := by
  refine Eq.trans ?_ (YYe (okL hF) KL h)
  --> ⊢ HN n t vv = ∑ c ∈ range sL.M, ∑ d ∈ range sL.M, bq sL KL (sl t c d) (sl sL.tv c d)
  refine shr L (fun a k => by simp [kN,lq,nn,bq,sl,vv,k]) fun c C => shr L (fun a k => by simp [kN,lq,nn,bq,sl,vv,k]) fun d D => ?_
  --> c : ℕ;  C : c < ML;  d : ℕ;  D : d < ML
  --> ⊢ kN n (sl t c d) (sl vv c d) = bq sL KL (sl t c d) (sl sL.tv c d)
  rw [← kM hF (h.an _ _) (sL.anti.an _ _)]; unfold kN
  --> ⊢ lq CC ML n (sl t c d) (sl vv c d) / 3 + kap / 2 * nn n (sl t c d) (sl vv c d) + bq sL FK (sl t c d) (sl vv c d) = lq CC ML ML (sl t c d) (sl sL.tv c d) / 3 + kap / 2 * nn ML (sl t c d) (sl sL.tv c d) + bq sL FK (sl t c d) (sl sL.tv c d)
  refine congrArg₂ _ (congrArg₂ _ (congrArg (·/3) ?_) (congrArg _ ?_)) ?_
  --> ⊢ lq CC ML n (sl t c d) (sl vv c d) = lq CC ML ML (sl t c d) (sl sL.tv c d)
  · refine shr L (fun a k => by simp [sl,vv,k]) fun b B => ?_; refine Finset.sum_congr rfl fun a ha => Finset.sum_congr rfl fun e he => ?_; /-> b : ℕ;  B : b < ML;  a : ℕ;  ha : a ∈ range ML;  e : ℕ;  he : e ∈ range ML  ⊢ sl t c d a b * CC a e * sl vv c d e b = sl t c d a b * CC a e * sl sL.tv c d e b -/ simp [sl,vv,B,C,D,mem_range.1 he]
  --> ⊢ nn n (sl t c d) (sl vv c d) = nn ML (sl t c d) (sl sL.tv c d)
  · iterate 2 refine shr L (fun a k => by simp [sl,vv,k]) fun _ _ => ?_
    --> x✝² : x✝³ < ML;  x✝ : x✝¹ < ML
    --> ⊢ sl t c d x✝³ x✝¹ * sl vv c d x✝³ x✝¹ = sl t c d x✝³ x✝¹ * sl sL.tv c d x✝³ x✝¹
    simp [sl,vv, *]
  --> ⊢ bq sL FK (sl t c d) (sl vv c d) = bq sL FK (sl t c d) (sl sL.tv c d)
  · unfold bq; refine Finset.sum_congr rfl fun s hs => Finset.sum_congr rfl fun p hp => Finset.sum_congr rfl fun q hq => ?_; have k := pf (okL hF) hs hq; congr 1; /-> s : ℕ;  hs : s ∈ range 4;  p : ℕ;  hp : p ∈ range (sL.np s);  q : ℕ;  hq : q ∈ range (sL.np s);  k : sL.pa s q < sL.M ∧ sL.pb s q < sL.M ∧ xo (sL.ir (sL.pa s q)) (sL.ir (sL.pb s q)) = s ∧ sL.px (sL.pa s q) (sL.pb s q) = q  ⊢ sl vv c d (sL.pa s q) (sL.pb s q) = sl sL.tv c d (sL.pa s q) (sL.pb s q) -/ exact if_pos ⟨k.1,k.2.1,C,D⟩
lemma temple (lo: -100<lower 0) {t} (h:Anti t) (P:Par t) {n} (L:ML≤n) : lower 0*N4 ML t t≤12*HN n t t ∧ lower 0≤0 := by
  let y := YY sL KL; let Y := A4 (A3 (A2 y))
  let rs := ∑ a ∈ Finset.range (ML), ∑ b ∈ Finset.range (ML), ∑ c ∈ Finset.range (ML), ∑ d ∈ Finset.range (ML), if sL.i4 a b c d=1 then Y a b c d^2 else 0
  have e : lower 0=if 24*N4 ML y sL.tv<0 then rs/(24*N4 ML y sL.tv) else -100 := rfl
  split_ifs at e with neg; swap; /-> neg : ¬24 * N4 ML y sL.tv < 0;  e : Numerics.lower 0 = -100 -/ linarith
  --> neg : 24 * N4 ML y sL.tv < 0;  e : Numerics.lower 0 = rs / (24 * N4 ML y sL.tv)
  have r0 : 0≤rs := by simp only [rs]; /-> ⊢ 0 ≤ ∑ a ∈ range ML, ∑ b ∈ range ML, ∑ c ∈ range ML, ∑ d ∈ range ML, if sL.i4 a b c d = 1 then Y a b c d ^ 2 else 0 -/ positivity
  refine ⟨?_,e ▸ div_nonpos_of_nonneg_of_nonpos r0 neg.le⟩
  --> ⊢ Numerics.lower 0 * N4 ML t t ≤ 12 * HN n t t
  have Y0 (a b c d) (k:sL.i4 a b c d≠1) : Y a b c d=0 := by
    have y0 {a b c d} (k:sL.i4 a b c d≠1) : y a b c d=0 := if_neg fun z => k ((x1 _ (xl _ _) _ (xl _ _)).2 z.2.2)
    have p {a b c d} (k:sL.i4 a b c d≠1) := (sL.i4s a b c d).1.trans_ne k
    --> p : ∀ {a b c d : ℕ}, sL.i4 a b c d ≠ 1 → sL.i4 b a c d ≠ 1
    have q {a b c d} (k:sL.i4 a b c d≠1) := (sL.i4s a b c d).2.1.trans_ne k
    --> q : ∀ {a b c d : ℕ}, sL.i4 a b c d ≠ 1 → sL.i4 a c b d ≠ 1
    have r {a b c d} (k:sL.i4 a b c d≠1) := (sL.i4s a b c d).2.2.trans_ne k
    --> r : ∀ {a b c d : ℕ}, sL.i4 a b c d ≠ 1 → sL.i4 a b d c ≠ 1
    have y2 {a b c d} (k:sL.i4 a b c d≠1) : A2 y a b c d=0 := by simp [A2,y0 k,y0 (p k)]
    have y3 {a b c d} (k:sL.i4 a b c d≠1) : A3 (A2 y) a b c d=0 := by simp [A3,y2 k,y2 (q k),y2 (q (p k))]
    simp [Y,A4,y3 k,y3 (r k),y3 (r (q k)),y3 (r (q (p k)))]
  have cs : N4 ML Y t^2≤rs*N4 ML t t := by
    have : rs=∑ a ∈ Finset.range (ML), ∑ b ∈ Finset.range (ML), ∑ c ∈ Finset.range (ML), ∑ d ∈ Finset.range (ML), Y a b c d^2 := by simp only [rs]; refine Finset.sum_congr rfl fun a ha => Finset.sum_congr rfl fun b hb => Finset.sum_congr rfl fun c hc => Finset.sum_congr rfl fun d hd => ?_; split_ifs with k; rfl; /-> a : ℕ;  ha : a ∈ range ML;  b : ℕ;  hb : b ∈ range ML;  c : ℕ;  hc : c ∈ range ML;  d : ℕ;  hd : d ∈ range ML;  k : ¬sL.i4 a b c d = 1  ⊢ 0 = Y a b c d ^ 2 -/ simp [Y0 _ _ _ _ k]
    rw [this]; /-> ⊢ N4 ML Y t ^ 2 ≤ (∑ a ∈ range ML, ∑ b ∈ range ML, ∑ c ∈ range ML, ∑ d ∈ range ML, Y a b c d ^ 2) * N4 ML t t -/ simpa only [N4,sum_product,← sq] using sum_mul_sq_le_sq_mul_sq (range ML×ˢrange ML×ˢrange ML×ˢrange ML) (fun z => Y z.1 z.2.1 z.2.2.1 z.2.2.2) (fun z => t z.1 z.2.1 z.2.2.1 z.2.2.2)
  rw [A24 h] at cs
  --> cs : (24 * N4 ML y t) ^ 2 ≤ rs * N4 ML t t
  have sy : HN n vv t=HN n t vv := by
    unfold HN kN; refine Finset.sum_congr rfl fun c hc => Finset.sum_congr rfl fun d hd => ?_; refine congrArg₂ _ (congrArg₂ _ (congrArg (·/3) ?_) (congrArg _ ?_)) ?_
    --> c : ℕ;  hc : c ∈ range n;  d : ℕ;  hd : d ∈ range n
    --> ⊢ lq CC ML n (sl vv c d) (sl t c d) = lq CC ML n (sl t c d) (sl vv c d)
    · unfold lq; refine Finset.sum_congr rfl fun b hb => ?_; rw [sum_comm]; refine Finset.sum_congr rfl fun a ha => Finset.sum_congr rfl fun e he => ?_; rw [(hF.2.2.2.2.2.2.2.2.2.2.2.2.2.2.2.2.2.2.2.2.2.2.2.2.2.2.2.1 a (mem_range.1 ha) e (mem_range.1 he)).1]; /-> b : ℕ;  hb : b ∈ range n;  a : ℕ;  ha : a ∈ range ML;  e : ℕ;  he : e ∈ range ML  ⊢ sl vv c d e b * CC e a * sl t c d a b = sl t c d a b * CC e a * sl vv c d e b -/ ring
    --> c : ℕ;  hc : c ∈ range n;  d : ℕ;  hd : d ∈ range n
    --> ⊢ nn n (sl vv c d) (sl t c d) = nn n (sl t c d) (sl vv c d)
    · simp only [nn,mul_comm]
    --> c : ℕ;  hc : c ∈ range n;  d : ℕ;  hd : d ∈ range n
    --> ⊢ bq sL FK (sl vv c d) (sl t c d) = bq sL FK (sl t c d) (sl vv c d)
    · unfold bq; refine Finset.sum_congr rfl fun s hs => ?_; rw [sum_comm]; refine Finset.sum_congr rfl fun p hp => Finset.sum_congr rfl fun q hq => ?_; rw [show FK s q p=FK s p q by simp only [FK,mul_comm]]; /-> s : ℕ;  hs : s ∈ range 4;  p : ℕ;  hp : p ∈ range (sL.np s);  q : ℕ;  hq : q ∈ range (sL.np s)  ⊢ sl vv c d (sL.pa s q) (sL.pb s q) * FK s p q * sl t c d (sL.pa s p) (sL.pb s p) = sl t c d (sL.pa s p) (sL.pb s p) * FK s p q * sl vv c d (sL.pa s q) (sL.pb s q) -/ ring
  have v : N4 ML y vv=N4 ML y sL.tv := by unfold N4; refine Finset.sum_congr rfl fun a ha => Finset.sum_congr rfl fun b hb => Finset.sum_congr rfl fun c hc => Finset.sum_congr rfl fun d hd => ?_; rw [mem_range] at ha hb hc hd; /-> a : ℕ;  ha : a < ML;  b : ℕ;  hb : b < ML;  c : ℕ;  hc : c < ML;  d : ℕ;  hd : d < ML  ⊢ y a b c d * vv a b c d = y a b c d * sL.tv a b c d -/ simp [vv,ha,hb,hc,hd]
  have pos (r s:ℝ) (z:r*el t+s*el vv=0) : 0≤r^2*HN n t t+4*r*s*N4 ML y t+2*s^2*N4 ML y sL.tv := by
    let u:M4 := fun a b c d => r*t a b c d+s*vv a b c d
    have A : Anti u := by
      constructor <;> intro a b c d <;> simp only [u]
      --> a b c d : ℕ  ⊢ r * t b a c d + s * vv b a c d = -(r * t a b c d + s * vv a b c d)
      rw [h.p a b,vvA.p a b]; ring; rw [h.q a b c,vvA.q a b c]; ring; rw [h.r a b c d,vvA.r a b c d]; /-> a b c d : ℕ  ⊢ r * -t a b c d + s * -vv a b c d = -(r * t a b c d + s * vv a b c d) -/ ring
    have c := crude hF A (fun a A b B c C d D k => by simp [u,P a A b B c C d D k,vv,sL.tv0 (show sL.i4 a b c d≠1 by omega)]) (by rw [← z]; simp only [el,u,mul_sum,← sum_add_distrib]; refine Finset.sum_congr rfl fun i hi => ?_; ring) ((hF.2.2.2.2.2.2.2.2.2.2.2.2.2.2.2.2.2.2.2.2.2.2.2.2.2.2.1).1.trans L)
    --> c : 0 ≤ ∑ c ∈ range n, ∑ d ∈ range n, wN n (sl u c d)
    have d : 0≤4*HN n u u := by simp only [HN,mul_sum]; /-> ⊢ 0 ≤ ∑ x ∈ range n, ∑ i ∈ range n, 4 * kN n (sl u x i) (sl u x i) -/ exact c.trans (sum_le_sum fun c _ => sum_le_sum fun d _ => kw hF (A.an c d) L)
    let R (B:M4→M4→ℝ) := B u u=r^2*B t t+r*s*B t vv+r*s*B vv t+s^2*B vv vv
    have x : R (HN n) := by
      simp only [R,HN,mul_sum,← sum_add_distrib]; refine Finset.sum_congr rfl fun c hc => Finset.sum_congr rfl fun d hd => ?_
      --> c : ℕ;  hc : c ∈ range n;  d : ℕ;  hd : d ∈ range n
      --> ⊢ kN n (sl u c d) (sl u c d) = r ^ 2 * kN n (sl t c d) (sl t c d) + r * s * kN n (sl t c d) (sl vv c d) + r * s * kN n (sl vv c d) (sl t c d) + s ^ 2 * kN n (sl vv c d) (sl vv c d)
      let T (B:M2→M2→ℝ) := R fun x y => B (sl x c d) (sl y c d)
      obtain ⟨i,j,k⟩ : T (lq CC ML n) ∧ T (nn n) ∧ T (bq sL FK) := by
        simp only [T,R,lq,nn,bq,sl,u,mul_sum,← sum_add_distrib]; refine ⟨?_,?_,?_⟩
        --> ⊢ ∑ b ∈ range n, ∑ a ∈ range ML, ∑ e ∈ range ML, (r * t a b c d + s * vv a b c d) * CC a e * (r * t e b c d + s * vv e b c d) = ∑ x ∈ range n, ∑ x_1 ∈ range ML, ∑ x_2 ∈ range ML, (r ^ 2 * (t x_1 x c d * CC x_1 x_2 * t x_2 x c d) + r * s * (t x_1 x c d * CC x_1 x_2 * vv x_2 x c d) + r * s * (vv x_1 x c d * CC x_1 x_2 * t x_2 x c d) + s ^ 2 * (vv x_1 x c d * CC x_1 x_2 * vv x_2 x c d))
        refine Finset.sum_congr rfl fun a ha => Finset.sum_congr rfl fun b hb => Finset.sum_congr rfl fun e he => ?_; ring; refine Finset.sum_congr rfl fun a ha => Finset.sum_congr rfl fun b hb => ?_; ring; refine Finset.sum_congr rfl fun a ha => Finset.sum_congr rfl fun b hb => Finset.sum_congr rfl fun e he => ?_; /-> a : ℕ;  ha : a ∈ range 4;  b : ℕ;  hb : b ∈ range (sL.np a);  e : ℕ;  he : e ∈ range (sL.np a)  ⊢ (long) -/ ring
      simp only [T,R] at i j k; unfold kN; rw [i,j,k]; ring
    rw [x,sy,HNv hF h L,HNv hF vvA L,v] at d; /-> d : 0 ≤ 4 * (r ^ 2 * HN n t t + r * s * (2 * N4 ML (YY sL KL) t) + r * s * (2 * N4 ML (YY sL KL) t) + s ^ 2 * (2 * N4 ML y sL.tv)) -/ linarith
  rw [e,div_mul_eq_mul_div,div_le_iff_of_neg neg]
  --> ⊢ 12 * HN n t t * (24 * N4 ML y sL.tv) ≤ rs * N4 ML t t
  have z : el vv≠0 := fun z => by have := pos 0 1 (by simp [z]); /-> z : el vv = 0;  this : 0 ≤ 0 ^ 2 * HN n t t + 4 * 0 * 1 * N4 ML y t + 2 * 1 ^ 2 * N4 ML y sL.tv  ⊢ False -/ linarith
  have p := pos 1 (-el t/el vv) (by fs)
  --> p : 0 ≤ 1 ^ 2 * HN n t t + 4 * 1 * (-el t / el vv) * N4 ML y t + 2 * (-el t / el vv) ^ 2 * N4 ML y sL.tv
  generalize -el t/el vv=s at p
  --> s : ℝ;  p : 0 ≤ 1 ^ 2 * HN n t t + 4 * 1 * s * N4 ML y t + 2 * s ^ 2 * N4 ML y sL.tv
  nlinarith only [cs,mul_nonneg p (neg_nonneg.2 neg.le),sq_nonneg (N4 ML y t+s*N4 ML y sL.tv)]
end

end Z
end
noncomputable section namespace Z open MeasureTheory Numerics Finset Filter Topology open Real hiding sqrt open scoped RealInnerProductSpace set_option maxHeartbeats 400000 set_option maxRecDepth 10000
abbrev XX (k:ℕ) := Fin k→Space
section
variable {α β:Type} [MeasureSpace α] [MeasureSpace β] {f g:α→ℝ} {u v:ℝ}
def HI (f:α→ℝ) (v:ℝ) := Integrable f ∧ ∫ x,f x=v
lemma hi (h:Integrable f) : HI f (∫ x,f x) := ⟨h,rfl⟩
lemma HI.cg (h:HI f u) (e:∀ x,f x=g x) (k:u=v) : HI g v := by rwa [← funext e,← k]
lemma HI.add (h:HI f u) (k:HI g v) : HI (fun x => f x+g x) (u+v) := ⟨h.1.add k.1,by rw [integral_add h.1 k.1,h.2,k.2]⟩
lemma HI.sub (h:HI f u) (k:HI g v) : HI (fun x => f x-g x) (u-v) := ⟨h.1.sub k.1,by rw [integral_sub h.1 k.1,h.2,k.2]⟩
lemma HI.cm (h:HI f u) (c:ℝ) : HI (fun x => c*f x) (c*u) := ⟨h.1.const_mul c,by rw [integral_const_mul,h.2]⟩
lemma HI.sum {ι} (s:Finset ι) {f:ι→α→ℝ} {v:ι→ℝ} (h:∀ i∈s,HI (f i) (v i)) : HI (fun x => ∑ i∈s,f i x) (∑ i∈s,v i) := …  -- left out, as it's much like another proof
lemma HI.bil (s t:Finset ℕ) {f g:ℕ→α→ℝ} {w:α→ℝ} {v:ℕ→ℕ→ℝ} (h:∀ i∈s,∀ j∈t,HI (fun x => f i x*g j x*w x) (v i j)) : HI (fun x => (∑ i∈s,f i x)*(∑ j∈t,g j x)*w x) (∑ i∈s,∑ j∈t,v i j) :=
  (HI.sum s fun i a => HI.sum t (h i a)).cg (fun x => by rw [sum_mul_sum]; simp only [sum_mul]) rfl
lemma HI.c2 {w:α→ℝ} (h:HI (fun x => f x*g x*w x) v) (a b:ℝ) : HI (fun x => (a*f x)*(b*g x)*w x) (a*v*b) := (h.cm (a*b)).cg (fun x => by ring) (by ring)
lemma HI.le (h:HI f u) (k:HI g v) (l:∀ᵐ x,f x≤g x) : u≤v := by rw [← h.2,← k.2]; exact integral_mono_ae h.1 k.1 l
lemma himp (e:β≃ᵐα) (m:MeasurePreserving e) : HI (fun x => f (e x)) v ↔ HI f v :=
  and_congr (m.integrable_comp_emb e.measurableEmbedding) (by rw [m.integral_comp'])
variable [SigmaFinite (volume:Measure α)] [SigmaFinite (volume:Measure β)]
lemma HI.pr {g:β→ℝ} (h:HI f u) (k:HI g v) : HI (fun z:α×β => f z.1*g z.2) (u*v) := ⟨h.1.mul_prod k.1,by rw [← h.2,← k.2]; exact integral_prod_mul f g⟩
lemma HI.fub {f:α×β→ℝ} (h:HI f v) : HI (fun y => ∫ x,f (x,y)) v := ⟨h.1.integral_prod_right,(integral_prod_symm f h.1).symm.trans h.2⟩
end
def cn {k} (x:Space) (y:XX k) : XX (k+1) := Matrix.vecCons x y
@[fun_prop] lemma cnC {k} {α} [TopologicalSpace α] {f:α→Space} {g:α→XX k} (a:Continuous f) (b:Continuous g) : Continuous fun x => cn (f x) (g x) := a.matrixVecCons b
def e1 (k) : Space×XX k≃ᵐXX (k+1) := (MeasurableEquiv.piFinSuccAbove (fun _ => Space) 0).symm
lemma e1a (k z) : e1 k z=cn z.1 z.2 := by simp [e1,cn,Matrix.vecCons]; /-> ⊢ (Fin.consEquiv fun x => Space) z = Fin.cons z.1 z.2 -/ rfl
lemma e1m (k) : MeasurePreserving (e1 k) := (volume_preserving_piFinSuccAbove (fun _ => Space) 0).symm
lemma hc1 {k} {f:XX (k+1)→ℝ} {v} : HI (fun z:Space×XX k => f (cn z.1 z.2)) v ↔ HI f v := by simpa only [e1a] using himp (f:=f) (v:=v) _ (e1m k)
lemma hc2 {f:XX 4→ℝ} {v} : HI (fun z:(Space×Space)×XX 2 => f (cn z.1.1 (cn z.1.2 z.2))) v ↔ HI f v := by
  rw [← hc1 (f:=f),← himp (α:=Space×XX 3) ((MeasurableEquiv.refl Space).prodCongr (e1 2)) ((MeasurePreserving.id volume).prod (e1m 2)),← himp (α:=Space×Space×XX 2) MeasurableEquiv.prodAssoc volume_preserving_prodAssoc]
  --> ⊢ … ↔ HI (fun x => f (cn (((MeasurableEquiv.refl Space).prodCongr (e1 2)) (MeasurableEquiv.prodAssoc x)).1 (((MeasurableEquiv.refl Space).prodCongr (e1 2)) (MeasurableEquiv.prodAssoc x)).2)) v
  change _ ↔ HI (fun z:(Space×Space)×XX 2 => f (cn z.1.1 (e1 2 (z.1.2,z.2)))) v
  --> ⊢ HI (fun z => f (cn z.1.1 (cn z.1.2 z.2))) v ↔ HI (fun z => f (cn z.1.1 ((e1 2) (z.1.2, z.2)))) v
  simp only [e1a]
lemma HI.p4 {P:Space×Space→ℝ} {f g:Fn} {p u v} (h:HI P p) (a:HI f u) (b:HI g v) : HI (fun x:XX 4 => P (x 0,x 1)*(f (x 2)*g (x 3))) (p*(u*v)) :=
  hc2.1 (h.pr ((himp MeasurableEquiv.finTwoArrow (volume_preserving_finTwoArrow Space)).2 (a.pr b)))
def pE (s:Equiv.Perm (Fin 4)) : XX 4≃ᵐXX 4 := (MeasurableEquiv.piCongrLeft (fun _ => Space) s).symm
lemma pM (s) : MeasurePreserving (pE s) := (volume_measurePreserving_piCongrLeft (fun _ => Space) s).symm
lemma HI.pm {f:XX 4→ℝ} {v} (h:HI f v) (s:Equiv.Perm (Fin 4)) : HI (fun x:XX 4 => f (x∘s)) v := (himp _ (pM s)).2 h
structure Cc {α} [TopologicalSpace α] (f:α→ℝ) : Prop where
  c : Continuous f
  s : HasCompactSupport f
section
variable {α:Type} [TopologicalSpace α] {f g:α→ℝ}
lemma Cc.mul (h:Cc f) (k:Continuous g) : Cc fun x => f x*g x := ⟨h.c.mul k,h.s.mul_right⟩
lemma Cc.sq (h:Cc f) : Cc fun x => f x^2 := by simpa only [pow_two] using h.mul h.c
lemma Cc.bd (h:Cc f) : ∃ C,∀ x,|f x|≤C := h.c.bounded_above_of_compact_support h.s
end
lemma Cc.hi {k} {f:XX k→ℝ} (h:Cc f) : HI f (∫ x,f x) := ⟨h.c.integrable_of_hasCompactSupport h.s,rfl⟩
lemma Cc.sl {k} {f:XX (k+1)→ℝ} (h:Cc f) (y) : Cc fun x => f (cn x y) :=
  ⟨h.c.comp (by fun_prop),.intro (h.s.isCompact.image (continuous_apply 0)) fun x n => by by_contra z; /-> z : ¬f (cn x y) = 0  ⊢ False -/ exact n ⟨_,subset_tsupport _ z,rfl⟩⟩
lemma Cc.wt {f:XX 4→ℝ} (h:Cc f) (w:Space×Space→ℝ) (A) (i:Integrable fun z:Space×Space => G 1 A z.1*G 1 0 z.2/w z) : Integrable fun x => f x/w (x 0,x 1) := by
  have g := Z.hi (decG one_pos 0).i0
  --> g : HI (G 1 0) (∫ (x : Space), G 1 0 x)
  have n (A x) : G 1 A x≠0 := exp_ne_zero _
  have c := h.mul (g:=fun x => (G 1 A (x 0)*G 1 0 (x 1)*G 1 0 (x 2)*G 1 0 (x 3))⁻¹) (Continuous.inv₀ (by fun_prop) (by simp [n]))
  --> c : Cc fun x => f x * (G 1 A (x 0) * G 1 0 (x 1) * G 1 0 (x 2) * G 1 0 (x 3))⁻¹
  obtain ⟨C,b⟩ := c.bd
  --> C : ℝ;  b : ∀ (x : XX 4), |f x * (G 1 A (x 0) * G 1 0 (x 1) * G 1 0 (x 2) * G 1 0 (x 3))⁻¹| ≤ C
  refine (((Z.hi i).p4 g g).1.bdd_mul c.c.aestronglyMeasurable (.of_forall b)).congr (.of_forall fun x => ?_)
  --> x : XX 4
  --> ⊢ (fun x => f x * (G 1 A (x 0) * G 1 0 (x 1) * G 1 0 (x 2) * G 1 0 (x 3))⁻¹ * (G 1 A (x 0, x 1).1 * G 1 0 (x 0, x 1).2 / w (x 0, x 1) * (G 1 0 (x 2) * G 1 0 (x 3)))) x = (fun x => f x / w (x 0, x 1)) x
  dsimp only; /-> ⊢ … * (G 1 A (x 0) * G 1 0 (x 1) / w (x 0, x 1) * (G 1 0 (x 2) * G 1 0 (x 3))) = f x / w (x 0, x 1) -/ field_simp [n]
lemma Gs (a A R x) : G a (A-R) (x-R)=G a A x := by simp [G]
lemma HI.sh {f:Fn} {v} (h:HI f v) (R) : HI (fun x => f (x-R)) v := ⟨h.1.comp_sub_right R,by rw [integral_sub_right_eq_self,h.2]⟩
lemma Cc.nu {f:XX 4→ℝ} (h:Cc f) (A) : Integrable fun x => f x/‖x 0-A‖ :=
  h.wt (fun z => ‖z.1-A‖) A ((((Z.hi (decG one_pos 0).i1).sh A).pr (Z.hi (decG one_pos 0).i0)).cg (fun z => by simp only [G,sub_zero]; ring) rfl).1
lemma frame (m:ℕ) (o:ℕ→HH) (h:∀ a∈range m,∀ b∈range m,⟪o a,o b⟫=dl a b) : ∃ e:ℕ→HH,(∀ a∈range m,e a=o a) ∧ ∀ f g,HasSum (fun n => ⟪e n,f⟫*⟪e n,g⟫) ⟪f,g⟫ := by
  obtain ⟨b,B⟩ : ∃ b:ℕ→HH,∀ f g,HasSum (fun n => ⟪b n,f⟫*⟪b n,g⟫) ⟪f,g⟫ := by
    obtain ⟨w,b,_⟩ := exists_hilbertBasis ℝ HH
    --> w : Set ↥HH;  b : HilbertBasis ↑w ℝ ↥HH;  h✝ : ⇑b = Subtype.val
    haveI : Fact ((2:ENNReal)≠⊤) := ⟨by simp⟩
    have : Countable w := by
      refine Pairwise.countable_of_isOpen_disjoint (s:=fun i => Metric.ball (b i) (1/2)) (fun i j n => Metric.ball_disjoint_ball ?_) (fun _ => Metric.isOpen_ball) (fun _ => by simp)
      --> i j : ↑w;  n : i ≠ j  ⊢ 1 / 2 + 1 / 2 ≤ dist (b i) (b j)
      have := norm_sub_sq_real (b i) (b j); rw [b.orthonormal.1,b.orthonormal.1,b.orthonormal.2 n] at this
      --> this : ‖b i - b j‖ ^ 2 = 1 ^ 2 - 2 * 0 + 1 ^ 2
      rw [dist_eq_norm]; /-> ⊢ 1 / 2 + 1 / 2 ≤ ‖b i - b j‖ -/ nlinarith [norm_nonneg (b i-b j)]
    obtain ⟨j,J⟩ := exists_injective_nat w
    --> j : ↑w → ℕ;  J : Function.Injective j
    refine ⟨Function.extend j b 0,fun f g => (J.hasSum_iff fun n k => ?_).1 ?_⟩
    --> f g : ↥HH;  n : ℕ;  k : n ∉ Set.range j
    --> ⊢ ⟪Function.extend j (⇑b) 0 n, f⟫ * ⟪Function.extend j (⇑b) 0 n, g⟫ = 0
    · rw [Function.extend_apply' _ _ _ k]; /-> ⊢ ⟪0 n, f⟫ * ⟪0 n, g⟫ = 0 -/ simp
    --> f g : ↥HH
    --> ⊢ HasSum ((fun n => ⟪Function.extend j (⇑b) 0 n, f⟫ * ⟪Function.extend j (⇑b) 0 n, g⟫) ∘ j) ⟪f, g⟫
    · simpa only [Function.comp_def,J.extend_apply,real_inner_comm f] using b.hasSum_inner_mul_inner f g
  let Q (f:HH) := f-∑ a ∈ Finset.range (m), ⟪o a,f⟫•o a
  have l (f g) : ⟪Q f,g⟫=⟪f,g⟫-∑ a ∈ Finset.range (m), ⟪o a,f⟫*⟪o a,g⟫ := by simp only [Q,inner_sub_left,sum_inner,real_inner_smul_left]
  have s (f g) : ⟪Q f,g⟫=⟪f,Q g⟫ := by rw [real_inner_comm (Q g),l,l,real_inner_comm f]; /-> ⊢ ⟪f, g⟫ - ∑ a ∈ range m, ⟪o a, f⟫ * ⟪o a, g⟫ = ⟪f, g⟫ - ∑ a ∈ range m, ⟪o a, g⟫ * ⟪o a, f⟫ -/ simp only [mul_comm]
  have z (a) (A:a∈range m) (g) : ⟪o a,Q g⟫=0 := by
    rw [← s,l,sub_eq_zero,← dsum A fun b => ⟪o b,g⟫]; refine Finset.sum_congr rfl fun c hc => ?_; /-> c : ℕ;  hc : c ∈ range m  ⊢ dl a c * ⟪o c, g⟫ = ⟪o c, o a⟫ * ⟪o c, g⟫ -/ rw [← h a A c hc,real_inner_comm (o a)]
  refine ⟨fun n => if n < m then o n else Q (b (n-m)),fun a A => if_pos (mem_range.1 A),fun f g => (hasSum_nat_add_iff' m).1 ?_⟩
  --> f g : ↥HH
  --> ⊢ HasSum (fun n => ⟪(fun n => if n < m then o n else Q (b (n - m))) (n + m), f⟫ * ⟪(fun n => if n < m then o n else Q (b (n - m))) (n + m), g⟫) (⟪f, g⟫ - ∑ i ∈ range m, ⟪(fun n => if n < m then o n else Q (b (n - m))) i, f⟫ * ⟪(fun n => if n < m then o n else Q (b (n - m))) i, g⟫)
  have := B (Q f) (Q g)
  --> this : HasSum (fun n => ⟪b n, Q f⟫ * ⟪b n, Q g⟫) ⟪Q f, Q g⟫
  rw [l,sum_eq_zero fun a A => by rw [z a A,mul_zero],sub_zero,← s,l] at this
  --> this : HasSum (fun n => ⟪b n, Q f⟫ * ⟪b n, Q g⟫) (⟪f, g⟫ - ∑ a ∈ range m, ⟪o a, f⟫ * ⟪o a, g⟫)
  rw [sum_congr rfl (g:=fun a => ⟪o a,f⟫*⟪o a,g⟫) fun a A => by simp only [if_pos (mem_range.1 A)]]
  --> ⊢ HasSum … (⟪f, g⟫ - ∑ a ∈ range m, ⟪o a, f⟫ * ⟪o a, g⟫)
  simpa [s] using this
def ct {k} (e:HH) (f:XX (k+1)→ℝ) (y:XX k) := ∫ x,e x*f (cn x y)
lemma Cc.ct {k} {f:XX (k+1)→ℝ} (h:Cc f) (e) : Cc (ct e f) := by
  constructor
  --> ⊢ Continuous (Z.ct e f)
  · rw [← continuousOn_univ]
    --> ⊢ ContinuousOn (Z.ct e f) Set.univ
    have K := h.s.isCompact.image (continuous_apply 0)
    --> K : IsCompact ((fun p => p 0) '' tsupport f)
    exact continuousOn_integral_bilinear_of_locally_integrable_of_compact_support (ContinuousLinearMap.mul ℝ ℝ) (f:=fun y x => f (cn x y)) K (h.c.comp (cnC continuous_snd continuous_fst)).continuousOn
      (fun y x _ n => by by_contra z; exact n ⟨_,subset_tsupport _ z,rfl⟩) (((Lp.memLp e).locallyIntegrable (by simp)).integrableOn_isCompact K)
  --> ⊢ HasCompactSupport (Z.ct e f)
  · refine .intro (h.s.isCompact.image (f:=fun x (i:Fin k) => x i.succ) (by fun_prop)) fun y n => ?_
    --> y : XX k;  n : y ∉ (fun x i => x i.succ) '' tsupport f  ⊢ Z.ct e f y = 0
    have this (x:Space) : f (cn x y)=0 := by by_contra z; exact n ⟨_,subset_tsupport _ z,rfl⟩
    simp [Z.ct,this]
lemma L0i (f:DS) (g:Fn) : ∫ x,L0 f x*g x=∫ x,f.1 x*g x := integral_congr_ae ((dd f).m2.coeFn_toLp.mul (.refl _ g))
def PS (e:ℕ→HH) (n:ℕ) : (k:ℕ)→(XX k→ℝ)→(XX k→ℝ)→ℝ
  | 0,f,g => f 0*g 0
  | k+1,f,g => ∑ a ∈ Finset.range (n), PS e n k (ct (e a) f) (ct (e a) g)
lemma int0 (f:XX 0→ℝ) : ∫ x,f x=f 0 := by rw [volume_pi,Measure.pi_of_empty _ 0,integral_dirac]
section
variable {e:ℕ→HH} (E:∀ f g,HasSum (fun n => ⟪e n,f⟫*⟪e n,g⟫) ⟪f,g⟫)
include E
lemma par1 {k} {f g:XX (k+1)→ℝ} (a:Cc f) (b:Cc g) : HasSum (fun n => ∫ y,ct (e n) f y*ct (e n) g y) (∫ x,f x*g x) := by
  have p {f g:XX (k+1)→ℝ} (a:Cc f) (b:Cc g) (y) : HasSum (fun n => ct (e n) f y*ct (e n) g y) (∫ x,f (cn x y)*g (cn x y)) := by
    have i (u:HH) (f:DS) : ⟪u,L0 f⟫=∫ x,u x*f.1 x := (L0i f u).trans (by simp only [mul_comm])
    have := E (L0 ⟨_,Dec.cc (a.sl y).c (a.sl y).s⟩) (L0 ⟨_,Dec.cc (b.sl y).c (b.sl y).s⟩)
    --> this : HasSum (fun n => ⟪e n, L0 ⟨fun x => f (cn x y), ⋯⟩⟫ * ⟪e n, L0 ⟨fun x => g (cn x y), ⋯⟩⟫) ⟪L0 ⟨fun x => f (cn x y), ⋯⟩, L0 ⟨fun x => g (cn x y), ⋯⟩⟫
    have q (f g:DS) := E (L0 f) (L0 g)
    --> q : ∀ (f g : ↥DS), HasSum (fun n => ⟪e n, L0 f⟫ * ⟪e n, L0 g⟫) ⟪L0 f, L0 g⟫
    simp only [L00] at q; simp only [i] at q
    --> q : ∀ (f g : ↥DS), HasSum (fun n => (∫ (x : Space), ↑↑(e n) x * ↑f x) * ∫ (x : Space), ↑↑(e n) x * ↑g x) (∫ (x : Space), ↑f x * ↑g x)
    exact q ⟨_,Dec.cc (a.sl y).c (a.sl y).s⟩ ⟨_,Dec.cc (b.sl y).c (b.sl y).s⟩
  have F {f g:XX (k+1)→ℝ} (a:Cc f) (b:Cc g) := (hc1.2 (a.mul b.c).hi).fub
  --> F : ∀ {f g : XX (k + 1) → ℝ}, Cc f → Cc g → HI (fun y => ∫ (x : Space), f (cn (x, y).1 (x, y).2) * g (cn (x, y).1 (x, y).2)) (∫ (x : XX (k + 1)), f x * g x)
  rw [← (F a b).2]
  --> ⊢ HasSum … (∫ (x : XX k), (fun y => ∫ (x : Space), f (cn (x, y).1 (x, y).2) * g (cn (x, y).1 (x, y).2)) x)
  have s (y) := (p a a y).add (p b b y)
  --> s : ∀ (y : XX k), HasSum (fun b => ct (e b) f y * ct (e b) f y + ct (e b) g y * ct (e b) g y) ((∫ (x : Space), f (cn x y) * f (cn x y)) + ∫ (x : Space), g (cn x y) * g (cn x y))
  refine hasSum_integral_of_dominated_convergence (fun n y => ct (e n) f y*ct (e n) f y+ct (e n) g y*ct (e n) g y) (fun n => ((a.ct _).c.mul (b.ct _).c).aestronglyMeasurable) (fun n => .of_forall fun y => ?_) (.of_forall fun y => (s y).summable) (((F a a).add (F b b)).cg (fun y => (s y).tsum_eq.symm) rfl).1 (.of_forall (p a b))
  --> n : ℕ;  y : XX k
  --> ⊢ ‖ct (e n) f y * ct (e n) g y‖ ≤ ct (e n) f y * ct (e n) f y + ct (e n) g y * ct (e n) g y
  exact abs_le.2 ⟨by nlinarith [sq_nonneg (ct (e n) f y+ct (e n) g y)],by nlinarith [sq_nonneg (ct (e n) f y-ct (e n) g y)]⟩
lemma par {k} {f g:XX k→ℝ} (a:Cc f) (b:Cc g) : (∀ n,|PS e n k f g|≤((∫ x,f x*f x)+∫ x,g x*g x)/2) ∧ Tendsto (fun n => PS e n k f g) atTop (𝓝 (∫ x,f x*g x)) := by
  induction k with
  --> f g : XX 0 → ℝ
  --> ⊢ (∀ (n : ℕ), |PS e n 0 f g| ≤ ((∫ (x : XX 0), f x * f x) + ∫ (x : XX 0), g x * g x) / 2) ∧ Tendsto (fun n => PS e n 0 f g) atTop (𝓝 (∫ (x : XX 0), f x * g x))
  | zero => simp only [int0,PS]; /-> ⊢ (∀ (n : ℕ), |f 0 * g 0| ≤ (f 0 * f 0 + g 0 * g 0) / 2) ∧ Tendsto (fun n => f 0 * g 0) atTop (𝓝 (f 0 * g 0)) -/ exact ⟨fun _ => abs_le.2 ⟨by nlinarith [sq_nonneg (f 0+g 0)],by nlinarith [sq_nonneg (f 0-g 0)]⟩,tendsto_const_nhds⟩
  | succ k ih =>
    --> ih : ∀ {f g : XX k → ℝ}, Cc f → Cc g → (∀ (n : ℕ), |PS e n k f g| ≤ ((∫ (x : XX k), f x * f x) + ∫ (x : XX k), g x * g x) / 2) ∧ Tendsto (fun n => PS e n k f g) atTop (𝓝 (∫ (x : XX k), f x * g x))
    --> f g : XX (k + 1) → ℝ
    --> ⊢ (∀ (n : ℕ), |PS e n (k + 1) f g| ≤ ((∫ (x : XX (k + 1)), f x * f x) + ∫ (x : XX (k + 1)), g x * g x) / 2) ∧ Tendsto (fun n => PS e n (k + 1) f g) atTop (𝓝 (∫ (x : XX (k + 1)), f x * g x))
    have I (i) := ih (a.ct (e i)) (b.ct (e i))
    --> I : ∀ (i : ℕ), (∀ (n : ℕ), |PS e n k (ct (e i) f) (ct (e i) g)| ≤ ((∫ (x : XX k), ct (e i) f x * ct (e i) f x) + ∫ (x : XX k), ct (e i) g x * ct (e i) g x) / 2) ∧ Tendsto (fun n => PS e n k (ct (e i) f) (ct (e i) g)) atTop (𝓝 (∫ (x : XX k), ct (e i) f x * ct (e i) g x))
    have s := ((par1 E a a).add (par1 E b b)).div_const 2
    --> s : HasSum (fun i => ((∫ (y : XX k), ct (e i) f y * ct (e i) f y) + ∫ (y : XX k), ct (e i) g y * ct (e i) g y) / 2) (((∫ (x : XX (k + 1)), f x * f x) + ∫ (x : XX (k + 1)), g x * g x) / 2)
    have p (i) := (abs_nonneg _).trans ((I i).1 0)
    --> p : ∀ (i : ℕ), 0 ≤ ((∫ (x : XX k), ct (e i) f x * ct (e i) f x) + ∫ (x : XX k), ct (e i) g x * ct (e i) g x) / 2
    refine ⟨fun n => (abs_sum_le_sum_abs _ _).trans ((sum_le_sum fun i _ => (I i).1 n).trans (sum_le_hasSum _ (fun i _ => p i) s)),?_⟩
    --> ⊢ Tendsto (fun n => PS e n (k + 1) f g) atTop (𝓝 (∫ (x : XX (k + 1)), f x * g x))
    rw [← (par1 E a b).tsum_eq]
    --> ⊢ Tendsto (fun n => PS e n (k + 1) f g) atTop (𝓝 (∑' (b : ℕ), ∫ (y : XX k), ct (e b) f y * ct (e b) g y))
    refine (tendsto_tsum_of_dominated_convergence (f:=fun n i => if i∈range n then PS e n k (ct (e i) f) (ct (e i) g) else 0) s.summable (fun i => (I i).2.congr' ?_) (.of_forall fun n i => ?_)).congr fun n => ?_
    --> i : ℕ
    --> ⊢ (fun n => PS e n k (ct (e i) f) (ct (e i) g)) =ᶠ[atTop] fun x => if i ∈ range x then PS e x k (ct (e i) f) (ct (e i) g) else 0
    · filter_upwards [eventually_gt_atTop i] with n h; /-> n : ℕ;  h : i < n  ⊢ PS e n k (ct (e i) f) (ct (e i) g) = if i ∈ range n then PS e n k (ct (e i) f) (ct (e i) g) else 0 -/ simp [h]
    --> n i : ℕ
    --> ⊢ ‖if i ∈ range n then PS e n k (ct (e i) f) (ct (e i) g) else 0‖ ≤ ((∫ (y : XX k), ct (e i) f y * ct (e i) f y) + ∫ (y : XX k), ct (e i) g y * ct (e i) g y) / 2
    · split_ifs; exact (I i).1 n; rw [norm_zero]; /-> h✝ : i ∉ range n  ⊢ 0 ≤ ((∫ (y : XX k), ct (e i) f y * ct (e i) f y) + ∫ (y : XX k), ct (e i) g y * ct (e i) g y) / 2 -/ exact p i
    --> n : ℕ
    --> ⊢ (∑' (k_1 : ℕ), if k_1 ∈ range n then PS e n k (ct (e k_1) f) (ct (e k_1) g) else 0) = PS e n (k + 1) f g
    · rw [tsum_eq_sum (s:=range n) fun i h => if_neg h]; /-> ⊢ (∑ b ∈ range n, if b ∈ range n then PS e n k (ct (e b) f) (ct (e b) g) else 0) = PS e n (k + 1) f g -/ exact sum_congr rfl fun i h => if_pos h
end
lemma ctp {k} {f:XX (k+1)→ℝ} (h:Cc f) (u:Fin (k+1)→HH) : ∫ x,f x*∏ i,u i (x i)=∫ y,ct (u 0) f y*∏ i:Fin k,u i.succ (y i) := by
  have m : MemLp (fun x:XX (k+1) => ∏ i,u i (x i)) 2 volume := by
    refine (memLp_two_iff_integrable_sq (Finset.measurable_prod _ fun i _ => (Lp.stronglyMeasurable (u i)).measurable.comp (measurable_pi_apply i)).aestronglyMeasurable).2 ?_
    --> ⊢ Integrable (fun x => (∏ i, (↑↑(u i) ∘ fun f => f i) x) ^ 2) volume
    simp only [← Finset.prod_pow]; /-> ⊢ Integrable (fun x => ∏ x_1, (↑↑(u x_1) ∘ fun f => f x_1) x ^ 2) volume -/ exact Integrable.fintype_prod fun i => (Lp.memLp (u i)).integrable_sq
  have i : Integrable fun x => f x*∏ i,u i (x i) := (h.c.memLp_of_hasCompactSupport (p:=2) h.s).integrable_mul m
  rw [← (hc1.2 (hi i)).fub.2]; refine integral_congr_ae (Filter.Eventually.of_forall fun y => ?_); (try dsimp only); rw [ct,← integral_mul_const]; refine integral_congr_ae (Filter.Eventually.of_forall fun x => ?_); (try dsimp only); simp [Fin.prod_univ_succ,cn]; /-> y : XX k;  x : Space  ⊢ f (Matrix.vecCons x y) * (↑↑(u 0) x * ∏ x, ↑↑(u x.succ) (y x)) = ↑↑(u 0) x * f (Matrix.vecCons x y) * ∏ x, ↑↑(u x.succ) (y x) -/ ring
def DD (i:Fin 4) (k:Fin 3) (f:XX 4→ℝ) (x:XX 4) := fderiv ℝ f x (Pi.single i (ee k))
lemma ccD {f} (s:ContDiff ℝ (⊤:ℕ∞) f) (c:HasCompactSupport f) (i k) : Cc (DD i k f) := ⟨(s.continuous_fderiv (by simp)).clm_apply continuous_const,c.fderiv_apply ℝ _⟩
lemma lin {V} [NormedAddCommGroup V] [NormedSpace ℝ V] {f:V→ℝ} (s:ContDiff ℝ (⊤:ℕ∞) f) (x v) : HasDerivAt (fun t:ℝ => f (x+t•v)) (fderiv ℝ f x v) 0 := (s.differentiable (by simp) x).hasFDerivAt.hasLineDerivAt v
def Er (f:XX 4→ℝ) := 4*((∑ k,∫ x,DD 0 k f x^2)/2-∑ n ∈ Finset.range (6), ∫ x,f x^2/‖x 0-nuc n‖)+6*∫ x,f x^2/‖x 0-x 1‖
lemma nucs (hF:Facts) : nuclei=[(1,nuc 0),(1,nuc 1),(1,nuc 2),(1,nuc 3),(1,nuc 4),(1,nuc 5)] := by
  have e (n) : nuc n= !₂[nu n 0,nu n 1,nu n 2] := by ext i; /-> i : Fin 3  ⊢ (nuc n).ofLp i = !₂[nu n 0, nu n 1, nu n 2].ofLp i -/ fin_cases i <;> rfl
  have := hF.2.2.2.2.2.2.2.2.2.2.2.2.2.2.2.2.2.2.2.2.2.2.2.2.1
  --> this : nud 0 0 = -635 ∧ nud 0 1 = 263 ∧ nud 0 2 = -1533 ∧ nud 1 0 = -1533 ∧ nud 1 1 = -635 ∧ nud 1 2 = 263 ∧ nud 2 0 = 263 ∧ nud 2 1 = -1533 ∧ nud 2 2 = -635 ∧ nud 3 0 = 635 ∧ nud 3 1 = 1533 ∧ nud 3 2 = -263 ∧ nud 4 0 = -263 ∧ nud 4 1 = 635 ∧ nud 4 2 = 1533 ∧ nud 5 0 = 1533 ∧ nud 5 1 = -263 ∧ nud 5 2 = 635
  simp only [nuclei,e,nu,this]; norm_num
lemma mv3 (hF:Facts) (r:Space) : !₂[-r 0,-r 2,-r 1]=mv 3 r := by
  have := hF.2.2.2.2.2.2.2.2.2.2.2.2.2.2.2.2.2.2.2.2.2.2.2.2.2.1
  --> this : ms 3 0 0 = -3 ∧ ms 3 0 1 = 0 ∧ ms 3 0 2 = 0 ∧ ms 3 1 0 = 0 ∧ ms 3 1 1 = 0 ∧ ms 3 1 2 = -3 ∧ ms 3 2 0 = 0 ∧ ms 3 2 1 = -3 ∧ ms 3 2 2 = 0
  ext i; rw [mv_ap]; /-> i : Fin 3  ⊢ !₂[-r.ofLp 0, -r.ofLp 2, -r.ofLp 1].ofLp i = (ms 3 (↑i) 0 * r.ofLp 0 + ms 3 (↑i) 1 * r.ofLp 1 + ms 3 (↑i) 2 * r.ofLp 2) / 3 -/ fin_cases i <;> simp [this] <;> ring
lemma ener (hF:Facts) {f:XX 4→ℝ} (h:states.IsState f) (I:Integrable fun x => f x^2/‖x 0-x 1‖) : states.energy f=Er f+EN := by
  obtain ⟨s,c,⟨p,_⟩,n⟩ := h
  --> s : ContDiff ℝ (↑⊤) f;  c : HasCompactSupport f;  n : ∫ (x : Fin 4 → Space), f x ^ 2 = 1
  --> p : (molecule 4 4 nuclei).Allowed f
  --> right✝ : HasSign (fun r => !₂[-r.ofLp 0, -r.ofLp 2, -r.ofLp 1]) (-1) f
  have p (i j:Fin 4) (n:i≠j) (x) : f (x∘Equiv.swap i j)= -f x := p i j n (by simp) x
  have q (i j:Fin 4) (x) : f (x∘Equiv.swap i j)^2=f x^2 := by by_cases h:i=j; simp [h]; /-> h : ¬i = j -/ rw [p i j h,neg_sq]
  have C := (Cc.mk s.continuous c).sq
  --> C : Cc fun x => f x ^ 2
  have T (i k) : HI (fun x => DD i k f x^2) (∫ x,DD 0 k f x^2) := by
    refine ((ccD s c 0 k).sq.hi.pm (.swap 0 i)).cg (fun x => ?_) rfl
    --> x : XX 4  ⊢ DD 0 k f (x ∘ ⇑(Equiv.swap 0 i)) ^ 2 = DD i k f x ^ 2
    by_cases h:0=i; /-> h : 0 = i -/ simp [← h]
    --> h : ¬0 = i
    rw [← neg_sq (DD i k f x)]; congr 1
    --> ⊢ DD 0 k f (x ∘ ⇑(Equiv.swap 0 i)) = -DD i k f x
    refine (lin s _ _).unique ((lin s x (Pi.single i (ee k))).neg.congr_of_eventuallyEq (.of_forall fun t => ?_))
    --> t : ℝ
    --> ⊢ (fun t => f (x ∘ ⇑(Equiv.swap 0 i) + t • Pi.single 0 (ee k))) t = (-fun t => f (x + t • Pi.single i (ee k))) t
    simp only [Pi.neg_apply,← p 0 i h]; congr 1; funext j; /-> j : Fin 4  ⊢ (x ∘ ⇑(Equiv.swap 0 i) + t • Pi.single 0 (ee k)) j = ((x + t • Pi.single i (ee k)) ∘ ⇑(Equiv.swap 0 i)) j -/ simp [Pi.single_apply,Equiv.swap_apply_eq_iff]
  have V (i n) : HI (fun x => f x^2/‖x i-nuc n‖) (∫ x,f x^2/‖x 0-nuc n‖) := ((hi (C.nu _)).pm (.swap 0 i)).cg (fun x => by simp [q]) rfl
  have W (i j:Fin 4) (h:j∈Iio i) : HI (fun x => f x^2/‖x i-x j‖) (∫ x,f x^2/‖x 0-x 1‖) := by
    have : Equiv.swap 1 i j=(if j=1 then i else j) := by revert i j; /-> ⊢ ∀ (i j : Fin 4), j ∈ Iio i → (Equiv.swap 1 i) j = if j = 1 then i else j -/ decide
    obtain ⟨a,b,A,B⟩ : ∃ a b:Fin 4,Equiv.swap 0 b (Equiv.swap 1 a 0)=i ∧ Equiv.swap 0 b (Equiv.swap 1 a 1)=j := by clear this; revert i j; /-> ⊢ ∀ (i j : Fin 4), j ∈ Iio i → … -/ decide
    exact (((hi I).pm (.swap 1 a)).pm (.swap 0 b)).cg (fun x => by simp only [q,Function.comp_apply,A,B]) rfl
  have N : nuclearRepulsion nuclei=EN := by
    have this (i j:ℕ) : ‖nuc i-nuc j‖=√(∑ k ∈ Finset.range (3), (nu i k-nu j k)^2) := by simp [EuclideanSpace.norm_eq,Finset.sum_range,nuc]
    simp only [EN,← this]; simp [nucs hF,nuclearRepulsion,sum_range_succ]; ring
  refine (((HI.sum univ fun i _ => (HI.sum univ fun k _ => (T i k).cm (1/2)).add ((HI.sum _ (W i)).sub (HI.sum (range 6) fun n _ => V i n))).add (C.hi.cm EN)).cg (fun x => ?_) ?_).2
  --> x : XX 4
  --> ⊢ ∑ i, (∑ i_1, 1 / 2 * DD i i_1 f x ^ 2 + (∑ i_1 < i, f x ^ 2 / ‖x i - x i_1‖ - ∑ i_1 ∈ range 6, f x ^ 2 / ‖x i - nuc i_1‖)) + EN * f x ^ 2 = kinetic states.mass f x + states.potential x * f x ^ 2
  · change _=(∑ i,∑ k,DD i k f x^2/(2*1))+(coulomb nuclei x+nuclearRepulsion nuclei)*_
    --> ⊢ … = ∑ i, ∑ k, DD i k f x ^ 2 / (2 * 1) + (coulomb nuclei x + nuclearRepulsion nuclei) * f x ^ 2
    rw [N,add_mul,← add_assoc,coulomb,sum_mul,← sum_add_distrib]; congr 1; refine Finset.sum_congr rfl fun i hi => ?_
    --> i : Fin 4;  hi : i ∈ univ
    --> ⊢ ∑ i_1, 1 / 2 * DD i i_1 f x ^ 2 + … = ∑ k, DD i k f x ^ 2 / (2 * 1) + (∑ j < i, 1 / ‖x i - x j‖ - (List.map (fun n => n.1 / ‖x i - n.2‖) nuclei).sum) * f x ^ 2
    simp only [sub_mul,sum_mul,one_div_mul_eq_div]; simp [nucs hF,sum_range_succ]; /-> ⊢ f x ^ 2 / ‖x i - nuc 0‖ + f x ^ 2 / ‖x i - nuc 1‖ + f x ^ 2 / ‖x i - nuc 2‖ + f x ^ 2 / ‖x i - nuc 3‖ + f x ^ 2 / ‖x i - nuc 4‖ + f x ^ 2 / ‖x i - nuc 5‖ = (‖x i - nuc 0‖⁻¹ + (‖x i - nuc 1‖⁻¹ + (‖x i - nuc 2‖⁻¹ + (‖x i - nuc 3‖⁻¹ + (‖x i - nuc 4‖⁻¹ + ‖x i - nuc 5‖⁻¹))))) * f x ^ 2 -/ ring
  --> ⊢ ∑ i, ((∑ i, 1 / 2 * ∫ (x : XX 4), DD 0 i f x ^ 2) + ((∑ i < i, ∫ (x : XX 4), f x ^ 2 / ‖x 0 - x 1‖) - ∑ i ∈ range 6, ∫ (x : XX 4), f x ^ 2 / ‖x 0 - nuc i‖)) + EN * ∫ (x : XX 4), f x ^ 2 = Er f + EN
  · simp only [n,Er,← mul_sum,sum_const,Fin.card_Iio,Fin.sum_univ_four]; norm_num; ring

end Z
end
noncomputable section namespace Z open MeasureTheory Numerics Finset Filter Topology open Real hiding sqrt open scoped RealInnerProductSpace set_option maxHeartbeats 400000 set_option maxRecDepth 10000
lemma Cc.ee {f:XX 4→ℝ} (h:Cc f) : Integrable fun x => f x/‖x 0-x 1‖ := h.wt (fun z => ‖z.1-z.2‖) 0 (krC.i ⟨_,decG one_pos 0⟩ ⟨_,decG one_pos 0⟩)
def oo (S:Sd) (a b:ℕ) (z:Space×Space) := (S.orb a).1 z.1*(S.orb b).1 z.2
def VK (S:Sd) {k K} (h:Kr k K) : M4 := fun a b e f => h.B (ml (S.orb a) (S.orb e)) (ml (S.orb b) (S.orb f))
lemma hV (S) {k K} (h:Kr k K) (a b e f) : HI (fun z => oo S a b z*oo S e f z*k ‖z.1-z.2‖) (VK S h a b e f) :=
  (hi (h.i (ml (S.orb a) (S.orb e)) (ml (S.orb b) (S.orb f)))).cg (fun z => by simp only [oo,ml_ap]; ring) rfl
lemma Vs (S) {k K} (h:Kr k K) (a b e f) : VK S h b a e f=VK S h a b f e := h.s _ _
lemma RRe {S:Sd} (H:S.OK) {k} (h:Kr k S.kern) {s t p q} (hs:s∈range 4) (ht:t∈range 4) (hp:p∈range (S.np s)) (hq:q∈range (S.np t)) :
    VK S h (S.pa s p) (S.pb s p) (S.pa t q) (S.pb t q)-VK S h (S.pa s p) (S.pb s p) (S.pb t q) (S.pa t q)=dl s t*S.RR s p q := by
  obtain ⟨a,b,c,_⟩ := pf H hs hp; obtain ⟨d,e,f,_⟩ := pf H ht hq
  --> a : S.pa s p < S.M;  b : S.pb s p < S.M;  c : xo (S.ir (S.pa s p)) (S.ir (S.pb s p)) = s
  --> right✝¹ : S.px (S.pa s p) (S.pb s p) = p;  d : S.pa t q < S.M;  e : S.pb t q < S.M
  --> f : xo (S.ir (S.pa t q)) (S.ir (S.pb t q)) = t;  right✝ : S.px (S.pa t q) (S.pb t q) = q
  have z (a b c d) : xo a c=xo b d ↔ xo a b=xo c d := by rw [← x0 _ (xl _ _) _ (xl _ _),xx,x0 _ (xl _ _) _ (xl _ _)]
  rw [VK,VK,H.eri h a d b e,H.eri h a e b d]
  --> ⊢ ((if xo (S.ir (S.pa s p)) (S.ir (S.pa t q)) = xo (S.ir (S.pb s p)) (S.ir (S.pb t q)) then S.eri (S.pa s p) (S.pa t q) (S.pb s p) (S.pb t q) else 0) - if xo (S.ir (S.pa s p)) (S.ir (S.pb t q)) = xo (S.ir (S.pb s p)) (S.ir (S.pa t q)) then S.eri (S.pa s p) (S.pb t q) (S.pb s p) (S.pa t q) else 0) = dl s t * S.RR s p q
  simp only [z (S.ir (S.pa s p)) (S.ir (S.pb s p)),c,f,(xc' _ _).trans f,dl]
  --> ⊢ ((if s = t then … else 0) - if s = t then … else 0) = (if s = t then 1 else 0) * S.RR s p q
  split_ifs with u; subst u; rw [one_mul]; rfl; /-> u : ¬s = t  ⊢ 0 - 0 = 0 * S.RR s p q -/ simp
lemma pairB (hF:Facts) {f:Space×Space→ℝ} (i:Integrable fun z => f z^2/‖z.1-z.2‖) {x:M2} (A:An x) (X:∀ a b,HI (fun z => oo sL a b z*f z) (x a b)) : 2*bq sL FK x x≤∫ z,f z^2/‖z.1-z.2‖ := by
  let w (s k) := ∑ p ∈ Finset.range (sL.np s), FF s p k*x (sL.pa s p) (sL.pb s p)
  let c (s p) := ∑ k ∈ Finset.range (nF), w s k*FF s p k
  let u (s p z) := oo sL (sL.pa s p) (sL.pb s p) z-oo sL (sL.pb s p) (sL.pa s p) z
  let P (z) := ∑ s ∈ Finset.range (4), ∑ p ∈ Finset.range (sL.np s), c s p*u s p z
  have K : Kr (fun r => r) sL.kern := krR
  have a : HI (fun z => P z*P z*‖z.1-z.2‖) (∑ s ∈ Finset.range (4), ∑ t ∈ Finset.range (4), ∑ p ∈ Finset.range (sL.np s), ∑ q ∈ Finset.range (sL.np t), c s p*(dl s t*sL.RR s p q*2)*c t q) := by
    refine HI.bil _ _ fun s hs t ht => HI.bil _ _ fun p hp q hq => HI.c2 ?_ _ _
    --> s : ℕ;  hs : s ∈ range 4;  t : ℕ;  ht : t ∈ range 4;  p : ℕ;  hp : p ∈ range (sL.np s);  q : ℕ
    --> hq : q ∈ range (sL.np t)  ⊢ HI (fun x => u s p x * u t q x * ‖x.1 - x.2‖) (dl s t * sL.RR s p q * 2)
    have v (a b) := (hV sL K a b (sL.pa t q) (sL.pb t q)).sub (hV sL K a b (sL.pb t q) (sL.pa t q))
    --> v : ∀ (a b : ℕ), HI (fun x => oo sL a b x * oo sL (sL.pa t q) (sL.pb t q) x * ‖x.1 - x.2‖ - oo sL a b x * oo sL (sL.pb t q) (sL.pa t q) x * ‖x.1 - x.2‖) (VK sL K a b (sL.pa t q) (sL.pb t q) - VK sL K a b (sL.pb t q) (sL.pa t q))
    refine ((v (sL.pa s p) (sL.pb s p)).sub (v (sL.pb s p) (sL.pa s p))).cg (fun z => by simp only [u]; ring) ?_
    --> ⊢ VK sL K (sL.pa s p) (sL.pb s p) (sL.pa t q) (sL.pb t q) - VK sL K (sL.pa s p) (sL.pb s p) (sL.pb t q) (sL.pa t q) - (VK sL K (sL.pb s p) (sL.pa s p) (sL.pa t q) (sL.pb t q) - VK sL K (sL.pb s p) (sL.pa s p) (sL.pb t q) (sL.pa t q)) = dl s t * sL.RR s p q * 2
    rw [← RRe (okL hF) K hs ht hp hq,Vs sL K (sL.pa s p) (sL.pb s p),Vs sL K (sL.pa s p) (sL.pb s p)]; /-> ⊢ … - (VK sL K (sL.pa s p) (sL.pb s p) (sL.pb t q) (sL.pa t q) - VK sL K (sL.pa s p) (sL.pb s p) (sL.pa t q) (sL.pb t q)) = (VK sL K (sL.pa s p) (sL.pb s p) (sL.pa t q) (sL.pb t q) - VK sL K (sL.pa s p) (sL.pb s p) (sL.pb t q) (sL.pa t q)) * 2 -/ ring
  have e : bq sL FK x x=∑ s ∈ Finset.range (4), ∑ p ∈ Finset.range (sL.np s), c s p*x (sL.pa s p) (sL.pb s p) := by
    unfold bq; refine Finset.sum_congr rfl fun s hs => Finset.sum_congr rfl fun p hp => ?_; simp only [FK,c,w,sum_mul,mul_sum]; rw [sum_comm]; refine Finset.sum_congr rfl fun k hk => Finset.sum_congr rfl fun q hq => ?_; /-> s : ℕ;  hs : s ∈ range 4;  p : ℕ;  hp : p ∈ range (sL.np s);  k : ℕ;  hk : k ∈ range nF;  q : ℕ;  hq : q ∈ range (sL.np s)  ⊢ x (sL.pa s p) (sL.pb s p) * (FF s p k * FF s q k) * x (sL.pa s q) (sL.pb s q) = FF s q k * x (sL.pa s q) (sL.pb s q) * FF s p k * x (sL.pa s p) (sL.pb s p) -/ ring
  have b : HI (fun z => P z*f z) (2*bq sL FK x x) := by
    simp only [e,P,sum_mul,mul_sum]
    --> ⊢ HI (fun z => ∑ x ∈ range 4, ∑ i ∈ range (sL.np x), c x i * u x i z * f z) (∑ x_1 ∈ range 4, ∑ i ∈ range (sL.np x_1), 2 * (c x_1 i * x (sL.pa x_1 i) (sL.pb x_1 i)))
    exact HI.sum _ fun s _ => HI.sum _ fun p _ => (((X (sL.pa s p) (sL.pb s p)).sub (X (sL.pb s p) (sL.pa s p))).cm (c s p)).cg (fun z => by simp only [u]; ring) (by rw [A (sL.pa s p) (sL.pb s p)]; /-> s : ℕ;  x✝¹ : s ∈ range 4;  p : ℕ;  x✝ : p ∈ range (sL.np s)  ⊢ c s p * (x (sL.pa s p) (sL.pb s p) - -x (sL.pa s p) (sL.pb s p)) = 2 * (c s p * x (sL.pa s p) (sL.pb s p)) -/ ring)
  have l := ((b.cm 2).sub a).le (hi i) (by
    --> ⊢ ∀ᵐ (x : Space × Space), 2 * (P x * f x) - P x * P x * ‖x.1 - x.2‖ ≤ f x ^ 2 / ‖x.1 - x.2‖
    have : ∀ᵐ z:Space×Space,z.1≠z.2 := (Measure.ae_prod_iff_ae_ae (measurableSet_eq_fun measurable_fst measurable_snd).compl).2 (.of_forall fun x => by simp [ae_iff])
    filter_upwards [this] with z n
    --> z : Space × Space;  n : z.1 ≠ z.2
    --> ⊢ 2 * (P z * f z) - P z * P z * ‖z.1 - z.2‖ ≤ f z ^ 2 / ‖z.1 - z.2‖
    rw [le_div_iff₀ (norm_pos_iff.2 (sub_ne_zero.2 n))]; /-> ⊢ (2 * (P z * f z) - P z * P z * ‖z.1 - z.2‖) * ‖z.1 - z.2‖ ≤ f z ^ 2 -/ nlinarith [sq_nonneg (f z-P z*‖z.1-z.2‖)])
  --> l : 2 * (2 * bq sL FK x x) - ∑ s ∈ range 4, ∑ t ∈ range 4, ∑ p ∈ range (sL.np s), ∑ q ∈ range (sL.np t), c s p * (dl s t * sL.RR s p q * 2) * c t q ≤ ∫ (x : Space × Space), f x ^ 2 / ‖x.1 - x.2‖
  have : (∑ s ∈ Finset.range (4), ∑ t ∈ Finset.range (4), ∑ p ∈ Finset.range (sL.np s), ∑ q ∈ Finset.range (sL.np t), c s p*(dl s t*sL.RR s p q*2)*c t q)≤2*bq sL FK x x := by
    rw [e,mul_sum]; refine sum_le_sum fun s hs => ?_
    --> s : ℕ;  hs : s ∈ range 4  ⊢ … ≤ 2 * ∑ p ∈ range (sL.np s), c s p * x (sL.pa s p) (sL.pb s p)
    rw [sum_eq_single_of_mem s hs fun t _ n => by simp [dl,n.symm]]
    --> ⊢ ∑ p ∈ range (sL.np s), ∑ q ∈ range (sL.np s), c s p * (dl s s * sL.RR s p q * 2) * c s q ≤ …
    have p : psd nF fun k l => dl k l-∑ p ∈ Finset.range (sL.np s), FF s p k*∑ q ∈ Finset.range (sL.np s), FF s q l*sL.RR s p q := hF.2.2.2.2.2.2.2.2.2.2.2.2.2.2.2.2.2.2.2.2.2.2.2.2.2.2.2.2.2.2.2.2.2.2.2.2.2.2.2.2.1 s (mem_range.1 hs)
    have p := p (w s); simp only [mul_sub,sub_mul,sum_sub_distrib,qdl] at p
    --> p : 0 ≤ ∑ i ∈ range nF, w s i ^ 2 - ∑ x ∈ range nF, ∑ x_1 ∈ range nF, (w s x * ∑ p ∈ range (sL.np s), FF s p x * ∑ q ∈ range (sL.np s), FF s q x_1 * sL.RR s p q) * w s x_1
    have e1 : ∑ p ∈ Finset.range (sL.np s), c s p*x (sL.pa s p) (sL.pb s p)=∑ k ∈ Finset.range (nF), w s k^2 := by
      simp only [c,sum_mul]; rw [sum_comm]; simp only [mul_assoc,← mul_sum,pow_two]; /-> ⊢ ∑ x_1 ∈ range nF, w s x_1 * ∑ i ∈ range (sL.np s), FF s i x_1 * x (sL.pa s i) (sL.pb s i) = ∑ x ∈ range nF, w s x * w s x -/ rfl
    rw [e1,show dl s s=1 by simp [dl]]; refine le_trans (le_of_eq ?_) (mul_le_mul_of_nonneg_left (sub_nonneg.1 p) zero_le_two)
    --> ⊢ ∑ p ∈ range (sL.np s), ∑ q ∈ range (sL.np s), c s p * (1 * sL.RR s p q * 2) * c s q = 2 * ∑ x ∈ range nF, ∑ x_1 ∈ range nF, (w s x * ∑ p ∈ range (sL.np s), FF s p x * ∑ q ∈ range (sL.np s), FF s q x_1 * sL.RR s p q) * w s x_1
    simp only [c,mul_sum,sum_mul]; rw [sw4,sum_comm]; refine Finset.sum_congr rfl fun k hk => Finset.sum_congr rfl fun l hl => Finset.sum_congr rfl fun p hp => Finset.sum_congr rfl fun q hq => ?_; /-> k : ℕ;  hk : k ∈ range nF;  l : ℕ;  hl : l ∈ range nF;  p : ℕ;  hp : p ∈ range (sL.np s);  q : ℕ;  hq : q ∈ range (sL.np s)  ⊢ w s k * FF s p k * (1 * sL.RR s p q * 2) * (w s l * FF s q l) = 2 * (w s k * (FF s p k * (FF s q l * sL.RR s p q)) * w s l) -/ ring
  linarith
lemma low (hF:Facts) (lo: -100<lower 0) {f:XX 4→ℝ} (h:states.IsState f) : lower 0-7.327≤Er f := by
  obtain ⟨s,c,⟨p,sg⟩,n⟩ := h
  --> s : ContDiff ℝ (↑⊤) f;  c : HasCompactSupport f;  n : ∫ (x : Fin 4 → Space), f x ^ 2 = 1
  --> p : (molecule 4 4 nuclei).Allowed f
  --> sg : HasSign (fun r => !₂[-r.ofLp 0, -r.ofLp 2, -r.ofLp 1]) (-1) f
  have p (i j:Fin 4) (n:i≠j) (x) : f (x∘Equiv.swap i j)= -f x := p i j n (by simp) x
  have C := Cc.mk s.continuous c; have H := okL hF
  --> C : Cc f;  H : sL.OK
  obtain ⟨e,eo,E⟩ := frame ML (fun a => L0 (sL.orb a)) fun a A b B => H.on (mem_range.1 A) (mem_range.1 B)
  --> e : ℕ → ↥HH;  eo : ∀ a ∈ range ML, e a = L0 (sL.orb a)
  --> E : ∀ (f g : ↥HH), HasSum (fun n => ⟪e n, f⟫ * ⟪e n, g⟫) ⟪f, g⟫
  let t : M4 := fun a b c d => ct (e d) (ct (e c) (ct (e b) (ct (e a) f))) 0
  let T (v:Fin 4→ℕ) := ∫ x,f x*∏ i,e (v i) (x i)
  have tT (v) : T v=t (v 0) (v 1) (v 2) (v 3) := by
    simp only [T]; rw [ctp C fun i => e (v i),ctp (C.ct _),ctp ((C.ct _).ct _),ctp (((C.ct _).ct _).ct _),int0,Fin.prod_univ_zero,mul_one]; /-> ⊢ ct (e (v (Fin.succ 0).succ.succ)) (ct (e (v (Fin.succ 0).succ)) (ct (e (v (Fin.succ 0))) (ct (e (v 0)) f))) 0 = t (v 0) (v 1) (v 2) (v 3) -/ rfl
  have sw (i j:Fin 4) (n:i≠j) (v) : T (v∘Equiv.swap i j)= -T v := by
    simp only [T]; rw [← (pM (.swap i j)).integral_comp',← integral_neg]; refine integral_congr_ae (Filter.Eventually.of_forall fun x => ?_); (try dsimp only)
    --> x : XX 4
    --> ⊢ f ((pE (Equiv.swap i j)) x) * ∏ i_1, ↑↑(e ((v ∘ ⇑(Equiv.swap i j)) i_1)) ((pE (Equiv.swap i j)) x i_1) = -(f x * ∏ i, ↑↑(e (v i)) (x i))
    rw [← neg_mul,← p i j n]; /-> ⊢ … = f (x ∘ ⇑(Equiv.swap i j)) * ∏ i, ↑↑(e (v i)) (x i) -/ exact congrArg _ (Equiv.prod_comp (Equiv.swap i j) fun i => e (v i) (x i))
  simp only [tT] at sw
  --> sw : ∀ (i j : Fin 4), i ≠ j → ∀ (v : Fin 4 → ℕ), t ((v ∘ ⇑(Equiv.swap i j)) 0) ((v ∘ ⇑(Equiv.swap i j)) 1) ((v ∘ ⇑(Equiv.swap i j)) 2) ((v ∘ ⇑(Equiv.swap i j)) 3) = -t (v 0) (v 1) (v 2) (v 3)
  have A : Anti t := ⟨fun a b c d => sw 0 1 (by decide) ![a,b,c,d],fun a b c d => sw 1 2 (by decide) ![a,b,c,d],fun a b c d => sw 2 3 (by decide) ![a,b,c,d]⟩
  have ce {k a} (A:a∈range ML) (f:XX (k+1)→ℝ) (y) : ct (e a) f y=∫ x,(sL.orb a).1 x*f (cn x y) := by rw [ct,eo a A,L0i]
  have P : Par t := by
    obtain ⟨g,hg⟩ := iso hF 3 (by norm_num)
    --> g : Space ≃ₗᵢ[ℝ] Space;  hg : ∀ (x : Space), g x = (mv 3) x
    have L : nA≤ML := (hF.2.2.2.2.2.2.2.2.2.2.2.2.2.2.2.2.2.2.2.2.2.2.2.2.2.2.1).1
    have st {k a} (A:a<nA) {f:XX (k+1)→ℝ} {c:ℝ} (h:∀ x,f (g∘x)=c*f x) (y) : ct (e a) f (g∘y)=(ch (sL.ir a) 3*c)*ct (e a) f y := by
      have A := A.trans_le L
      --> A : a < ML
      rw [ce (mem_range.2 A),ce (mem_range.2 A),← g.measurePreserving.integral_comp g.toHomeomorph.measurableEmbedding,← integral_const_mul]; refine integral_congr_ae (Filter.Eventually.of_forall fun x => ?_); (try dsimp only)
      --> x : Space
      --> ⊢ ↑(sL.orb a) (g x) * f (cn (g x) (⇑g ∘ y)) = ch (sL.ir a) 3 * c * (↑(sL.orb a) x * f (cn x y))
      rw [show cn (g x) (g∘y)=g∘cn x y from (Fin.comp_cons _ _ _).symm,h,hg,H.orbmv 3 (by norm_num) A]; /-> ⊢ ch (sL.ir a) 3 * ↑(sL.orb a) x * (c * f (cn x y)) = ch (sL.ir a) 3 * c * (↑(sL.orb a) x * f (cn x y)) -/ ring
    intro a A b B c C d D z
    --> a : ℕ;  A : a < nA;  b : ℕ;  B : b < nA;  c : ℕ;  C : c < nA;  d : ℕ;  D : d < nA
    --> z : sL.i4 a b c d % 3 = 0  ⊢ t a b c d = 0
    have := st D (st C (st B (st A (f:=f) (c:= -1) fun x => by simpa only [mv3 hF,← hg] using sg x))) 0
    --> this : ct (e d) (ct (e c) (ct (e b) (ct (e a) f))) (⇑g ∘ 0) = ch (sL.ir d) 3 * (ch (sL.ir c) 3 * (ch (sL.ir b) 3 * (ch (sL.ir a) 3 * -1))) * ct (e d) (ct (e c) (ct (e b) (ct (e a) f))) 0
    rw [Subsingleton.elim (g∘(0:XX 0)) 0] at this
    --> this : … = ch (sL.ir d) 3 * (ch (sL.ir c) 3 * (ch (sL.ir b) 3 * (ch (sL.ir a) 3 * -1))) * ct (e d) (ct (e c) (ct (e b) (ct (e a) f))) 0
    have m (a b) : ch (xo a b) 3=ch a 3*ch b 3 := by
      have := xm a b; unfold ch; /-> this : xo a b % 2 = (a + b) % 2 ∧ xo a b / 2 = (a / 2 + b / 2) % 2  ⊢ (if (xo a b % 2 * (3 % 2) + xo a b / 2 * (3 / 2)) % 2 = 0 then 1 else -1) = (if (a % 2 * (3 % 2) + a / 2 * (3 / 2)) % 2 = 0 then 1 else -1) * if (b % 2 * (3 % 2) + b / 2 * (3 / 2)) % 2 = 0 then 1 else -1 -/ split_ifs <;> first | omega | norm_num
    have o : ch (sL.i4 a b c d) 3=1 := by
      have : sL.i4 a b c d<4 := xl _ _
      rcases (show sL.i4 a b c d=0 ∨ sL.i4 a b c d=3 by omega) with h|h <;> rw [h] <;> norm_num [ch]
    simp only [Sd.i4,m] at o
    --> o : ch (sL.ir a) 3 * ch (sL.ir b) 3 * (ch (sL.ir c) 3 * ch (sL.ir d) 3) = 1
    change t a b c d=_*t a b c d at this
    --> this : t a b c d = ch (sL.ir d) 3 * (ch (sL.ir c) 3 * (ch (sL.ir b) 3 * (ch (sL.ir a) 3 * -1))) * t a b c d
    linear_combination this/2-t a b c d/2*o
  have c2 (a b) := (C.ct (e a)).ct (e b)
  --> c2 : ∀ (a b : ℕ), Cc (ct (e b) (ct (e a) f))
  have F {g:XX 4→ℝ} {v} (h:HI g v) := (hc1.2 h).fub
  --> F : ∀ {g : XX 4 → ℝ} {v : ℝ}, HI g v → HI (fun y => ∫ (x : Space), g (cn (x, y).1 (x, y).2)) v
  have o := (HI.sum (range ML) fun a _ => HI.sum (range ML) fun b _ => ((C.ct (e a)).mul (C.ct (e b)).c).hi.cm (CC a b)).le
    ((((HI.sum univ fun k _ => F (ccD s c 0 k).sq.hi).cm (1/2)).sub (HI.sum (range 6) fun n _ => F (hi (C.sq.nu (nuc n))))).add ((F C.sq.hi).cm 0.71)) (.of_forall fun y => by
      --> y : XX 3
      --> ⊢ ∑ i ∈ range ML, ∑ i_1 ∈ range ML, CC i i_1 * (ct (e i) f y * ct (e i_1) f y) ≤ ((1 / 2 * ∑ i, ∫ (x : Space), DD 0 i f (cn (x, y).1 (x, y).2) ^ 2) - ∑ i ∈ range 6, ∫ (x : Space), f (cn (x, y).1 (x, y).2) ^ 2 / ‖cn (x, y).1 (x, y).2 0 - nuc i‖) + 0.71 * ∫ (x : Space), f (cn (x, y).1 (x, y).2) ^ 2
      have S : ContDiff ℝ (⊤:ℕ∞) fun x => f (cn x y) := s.comp (contDiff_pi.2 (Fin.cases contDiff_id fun i => contDiff_const (c:=y i)))
      have d (k x) : D1 k (fun x => f (cn x y)) x=DD 0 k f (cn x y) := by
        refine (lin S _ _).unique ((lin s _ _).congr_of_eventuallyEq (.of_forall fun t => congrArg f ?_))
        --> tT : ∀ (v : Fin 4 → ℕ), T v = t✝ (v 0) (v 1) (v 2) (v 3)
        --> sw : ∀ (i j : Fin 4), i ≠ j → ∀ (v : Fin 4 → ℕ), t✝ ((v ∘ ⇑(Equiv.swap i j)) 0) ((v ∘ ⇑(Equiv.swap i j)) 1) ((v ∘ ⇑(Equiv.swap i j)) 2) ((v ∘ ⇑(Equiv.swap i j)) 3) = -t✝ (v 0) (v 1) (v 2) (v 3)
        --> A : Anti t✝;  P : Par t✝;  t : ℝ  ⊢ cn (x + t • ee k) y = cn x y + t • Pi.single 0 (ee k)
        funext j; /-> j : Fin (3 + 1)  ⊢ cn (x + t • ee k) y j = (cn x y + t • Pi.single 0 (ee k)) j -/ fin_cases j <;> simp [cn,Matrix.vecHead,Matrix.vecTail]
      have := one2 hF S (C.sl y).s; simp only [d] at this
      --> this : ∑ a ∈ range ML, ∑ b ∈ range ML, CC a b * ((∫ (x : Space), ↑(sL.orb a) x * f (cn x y)) * ∫ (x : Space), ↑(sL.orb b) x * f (cn x y)) ≤ ((∑ x, ∫ (x_1 : Space), DD 0 x f (cn x_1 y) ^ 2) / 2 - ∑ n ∈ range 6, ∫ (x : Space), f (cn x y) ^ 2 / ‖x - nuc n‖) + 0.71 * ∫ (x : Space), f (cn x y) ^ 2
      rw [one_div_mul_eq_div]; refine le_trans (le_of_eq ?_) this; refine Finset.sum_congr rfl fun a ha => Finset.sum_congr rfl fun b hb => ?_; /-> a : ℕ;  ha : a ∈ range ML;  b : ℕ;  hb : b ∈ range ML  ⊢ CC a b * (ct (e a) f y * ct (e b) f y) = CC a b * ((∫ (x : Space), ↑(sL.orb a) x * f (cn x y)) * ∫ (x : Space), ↑(sL.orb b) x * f (cn x y)) -/ rw [ce ha,ce hb])
  --> o : ∑ i ∈ range ML, ∑ i_1 ∈ range ML, CC i i_1 * ∫ (x : XX 3), ct (e i) f x * ct (e i_1) f x ≤ ((1 / 2 * ∑ i, ∫ (x : XX 4), DD 0 i f x ^ 2) - ∑ i ∈ range 6, ∫ (x : XX 4), f x ^ 2 / ‖x 0 - nuc i‖) + 0.71 * ∫ (x : XX 4), f x ^ 2
  have I := hc2.2 (hi C.sq.ee)
  --> I : HI (fun z => f (cn z.1.1 (cn z.1.2 z.2)) ^ 2 / ‖cn z.1.1 (cn z.1.2 z.2) 0 - cn z.1.1 (cn z.1.2 z.2) 1‖) (∫ (x : XX 4), f x ^ 2 / ‖x 0 - x 1‖)
  have w := ((HI.sum (range 4) fun s _ => HI.sum (range (sL.np s)) fun p _ => HI.sum (range (sL.np s)) fun q _ => ((c2 (sL.pa s p) (sL.pb s p)).mul (c2 (sL.pa s q) (sL.pb s q)).c).hi.cm (FK s p q)).cm 2).le I.fub (by
    --> ⊢ ∀ᵐ (x : XX 2), 2 * ∑ i ∈ range 4, ∑ i_1 ∈ range (sL.np i), ∑ i_2 ∈ range (sL.np i), FK i i_1 i_2 * (ct (e (sL.pb i i_1)) (ct (e (sL.pa i i_1)) f) x * ct (e (sL.pb i i_2)) (ct (e (sL.pa i i_2)) f) x) ≤ ∫ (x_1 : Space × Space), f (cn (x_1, x).1.1 (cn (x_1, x).1.2 (x_1, x).2)) ^ 2 / ‖cn (x_1, x).1.1 (cn (x_1, x).1.2 (x_1, x).2) 0 - cn (x_1, x).1.1 (cn (x_1, x).1.2 (x_1, x).2) 1‖
    filter_upwards [I.1.prod_left_ae] with y i
    --> y : XX 2
    --> i : Integrable (fun x => f (cn x.1 (cn x.2 y)) ^ 2 / ‖cn x.1 (cn x.2 y) 0 - cn x.1 (cn x.2 y) 1‖) volume
    --> ⊢ 2 * ∑ i ∈ range 4, ∑ i_1 ∈ range (sL.np i), ∑ i_2 ∈ range (sL.np i), FK i i_1 i_2 * (ct (e (sL.pb i i_1)) (ct (e (sL.pa i i_1)) f) y * ct (e (sL.pb i i_2)) (ct (e (sL.pa i i_2)) f) y) ≤ ∫ (x : Space × Space), f (cn x.1 (cn x.2 y)) ^ 2 / ‖cn x.1 (cn x.2 y) 0 - cn x.1 (cn x.2 y) 1‖
    obtain ⟨B,hB⟩ := C.bd
    --> B : ℝ;  hB : ∀ (x : Fin 4 → Space), |f x| ≤ B
    have J (a b) : Integrable fun z => oo sL a b z*f (cn z.1 (cn z.2 y)) := ((dd (sL.orb a)).i0.mul_prod (dd (sL.orb b)).i0).mul_bdd (C.c.comp (by fun_prop)).aestronglyMeasurable (.of_forall fun z => hB _)
    have X {a b} (A:a<sL.M) (B:b<sL.M) : ct (e b) (ct (e a) f) y=∫ z,oo sL a b z*f (cn z.1 (cn z.2 y)) := by
      rw [← (hi (J a b)).fub.2,ce (mem_range.2 B)]; refine integral_congr_ae (Filter.Eventually.of_forall fun x => ?_); (try dsimp only); rw [ce (mem_range.2 A),← integral_const_mul]; refine integral_congr_ae (Filter.Eventually.of_forall fun z => ?_); (try dsimp only); simp only [oo]; /-> x z : Space  ⊢ ↑(sL.orb b) x * (↑(sL.orb a) z * f (cn z (cn x y))) = ↑(sL.orb a) z * ↑(sL.orb b) x * f (cn z (cn x y)) -/ ring
    refine le_trans (le_of_eq ?_) (pairB hF (f:=fun z => f (cn z.1 (cn z.2 y))) i (fun a b => ?_) fun a b => hi (J a b))
    --> ⊢ … = 2 * bq sL FK (fun a b => ∫ (x : Space × Space), oo sL a b x * f (cn x.1 (cn x.2 y))) fun a b => ∫ (x : Space × Space), oo sL a b x * f (cn x.1 (cn x.2 y))
    · unfold bq; congr 1; refine Finset.sum_congr rfl fun s hs => Finset.sum_congr rfl fun p hp => Finset.sum_congr rfl fun q hq => ?_; rw [X (pf H hs hp).1 (pf H hs hp).2.1,X (pf H hs hq).1 (pf H hs hq).2.1]; /-> s : ℕ;  hs : s ∈ range 4;  p : ℕ;  hp : p ∈ range (sL.np s);  q : ℕ;  hq : q ∈ range (sL.np s)  ⊢ FK s p q * ((∫ (z : Space × Space), oo sL (sL.pa s p) (sL.pb s p) z * f (cn z.1 (cn z.2 y))) * ∫ (z : Space × Space), oo sL (sL.pa s q) (sL.pb s q) z * f (cn z.1 (cn z.2 y))) = … (sL.pa s p) (sL.pb s p) * FK s p q * (fun a b => …) (sL.pa s q) (sL.pb s q) -/ ring
    --> a b : ℕ
    --> ⊢ ∫ (x : Space × Space), oo sL b a x * f (cn x.1 (cn x.2 y)) = -∫ (x : Space × Space), oo sL a b x * f (cn x.1 (cn x.2 y))
    · rw [← integral_neg]; refine (integral_prod_swap _).symm.trans ?_; refine integral_congr_ae (Filter.Eventually.of_forall fun z => ?_); (try dsimp only)
      --> z : Space × Space
      --> ⊢ oo sL b a z.swap * f (cn z.swap.1 (cn z.swap.2 y)) = -(oo sL a b z * f (cn z.1 (cn z.2 y)))
      rw [← mul_neg,← p 0 1 (by decide)]; congr 1; exact mul_comm _ _; congr 1; funext j; /-> j : Fin (3 + 1)  ⊢ cn z.swap.1 (cn z.swap.2 y) j = (cn z.1 (cn z.2 y) ∘ ⇑(Equiv.swap 0 1)) j -/ fin_cases j <;> rfl)
  --> w : 2 * ∑ i ∈ range 4, ∑ i_1 ∈ range (sL.np i), ∑ i_2 ∈ range (sL.np i), FK i i_1 i_2 * ∫ (x : XX 2), ct (e (sL.pb i i_1)) (ct (e (sL.pa i i_1)) f) x * ct (e (sL.pb i i_2)) (ct (e (sL.pa i i_2)) f) x ≤ ∫ (x : XX 4), f x ^ 2 / ‖x 0 - x 1‖
  have N := par E C C; simp only [← pow_two,n] at N
  --> N : (∀ (n : ℕ), |PS e n 4 f f| ≤ (1 + 1) / 2) ∧ Tendsto (fun n => PS e n 4 f f) atTop (𝓝 1)
  have l := ((((tendsto_finset_sum (range ML) fun a _ => tendsto_finset_sum (range ML) fun b _ => (par E (C.ct (e a)) (C.ct (e b))).2.const_mul (CC a b)).div_const 3).add (N.2.const_mul (kap/2))).add
    (tendsto_finset_sum (range 4) fun s _ => tendsto_finset_sum (range (sL.np s)) fun p _ => tendsto_finset_sum (range (sL.np s)) fun q _ => (par E (c2 (sL.pa s p) (sL.pb s p)) (c2 (sL.pa s q) (sL.pb s q))).2.const_mul (FK s p q))).const_mul 12
  have := ge_of_tendsto (b:=lower 0) l (by
    --> ⊢ ∀ᶠ (c : ℕ) in atTop, Numerics.lower 0 ≤ 12 * ((∑ c_1 ∈ range ML, ∑ c_2 ∈ range ML, CC c_1 c_2 * PS e c 3 (ct (e c_1) f) (ct (e c_2) f)) / 3 + kap / 2 * PS e c 4 f f + ∑ c_1 ∈ range 4, ∑ c_2 ∈ range (sL.np c_1), ∑ c_3 ∈ range (sL.np c_1), FK c_1 c_2 c_3 * PS e c 2 (ct (e (sL.pb c_1 c_2)) (ct (e (sL.pa c_1 c_2)) f)) (ct (e (sL.pb c_1 c_3)) (ct (e (sL.pa c_1 c_3)) f)))
    filter_upwards [eventually_ge_atTop ML] with m L
    --> m : ℕ;  L : ML ≤ m
    --> ⊢ Numerics.lower 0 ≤ 12 * ((∑ c ∈ range ML, ∑ c_1 ∈ range ML, CC c c_1 * PS e m 3 (ct (e c) f) (ct (e c_1) f)) / 3 + kap / 2 * PS e m 4 f f + ∑ c ∈ range 4, ∑ c_1 ∈ range (sL.np c), ∑ c_2 ∈ range (sL.np c), FK c c_1 c_2 * PS e m 2 (ct (e (sL.pb c c_1)) (ct (e (sL.pa c c_1)) f)) (ct (e (sL.pb c c_2)) (ct (e (sL.pa c c_2)) f)))
    obtain ⟨a,b⟩ := temple hF lo A P L
    --> a : Numerics.lower 0 * N4 ML t t ≤ 12 * HN m t t;  b : Numerics.lower 0 ≤ 0
    have : N4 ML t t≤(1+1)/2 := (le_abs_self _).trans (N.1 ML)
    refine le_trans (show _≤12*HN m t t by nlinarith only [a,b,this]) (le_of_eq ?_)
    --> ⊢ 12 * HN m t t = …
    simp only [HN,kN,sum_add_distrib,← sum_div,← mul_sum]
    --> ⊢ 12 * ((∑ i ∈ range m, ∑ i_1 ∈ range m, lq CC ML m (sl t i i_1) (sl t i i_1)) / 3 + kap / 2 * ∑ i ∈ range m, ∑ i_1 ∈ range m, nn m (sl t i i_1) (sl t i i_1) + ∑ x ∈ range m, ∑ x_1 ∈ range m, bq sL FK (sl t x x_1) (sl t x x_1)) = …
    refine congrArg _ (congrArg₂ _ (congrArg₂ _ (congrArg (·/3) ?_) (congrArg _ ?_)) ?_)
    --> ⊢ ∑ i ∈ range m, … = ∑ c ∈ range ML, …
    · simp only [lq,PS,mul_sum]; rw [sw3]; symm; rw [sw3]; refine Finset.sum_congr rfl fun b hb => ?_; rw [sw4]; refine Finset.sum_congr rfl fun c hc => Finset.sum_congr rfl fun d hd => Finset.sum_congr rfl fun a ha => Finset.sum_congr rfl fun g hg => ?_; simp only [sl,t]; /-> b : ℕ;  hb : b ∈ range m;  c : ℕ;  hc : c ∈ range m;  d : ℕ;  hd : d ∈ range m;  a : ℕ;  ha : a ∈ range ML;  g : ℕ;  hg : g ∈ range ML  ⊢ CC a g * (ct (e d) (ct (e c) (ct (e b) (ct (e a) f))) 0 * ct (e d) (ct (e c) (ct (e b) (ct (e g) f))) 0) = ct (e d) (ct (e c) (ct (e b) (ct (e a) f))) 0 * CC a g * ct (e d) (ct (e c) (ct (e b) (ct (e g) f))) 0 -/ ring
    --> ⊢ ∑ i ∈ range m, ∑ i_1 ∈ range m, nn m (sl t i i_1) (sl t i i_1) = PS e m 4 f f
    · exact sw4 _ _ _ _ _
    --> ⊢ ∑ x ∈ range m, ∑ x_1 ∈ range m, bq sL FK (sl t x x_1) (sl t x x_1) = ∑ c ∈ range 4, ∑ c_1 ∈ range (sL.np c), ∑ c_2 ∈ range (sL.np c), FK c c_1 c_2 * PS e m 2 (ct (e (sL.pb c c_1)) (ct (e (sL.pa c c_1)) f)) (ct (e (sL.pb c c_2)) (ct (e (sL.pa c c_2)) f))
    · simp only [bq,PS,mul_sum]; rw [sw3]; refine Finset.sum_congr rfl fun s hs => ?_; rw [sw4]; refine Finset.sum_congr rfl fun p hp => Finset.sum_congr rfl fun q hq => Finset.sum_congr rfl fun c hc => Finset.sum_congr rfl fun d hd => ?_; simp only [sl,t]; ring)
  --> this : Numerics.lower 0 ≤ 12 * ((∑ c ∈ range ML, ∑ c_1 ∈ range ML, CC c c_1 * ∫ (x : XX 3), ct (e c) f x * ct (e c_1) f x) / 3 + kap / 2 * 1 + ∑ c ∈ range 4, ∑ c_1 ∈ range (sL.np c), ∑ c_2 ∈ range (sL.np c), FK c c_1 c_2 * ∫ (x : XX 2), ct (e (sL.pb c c_1)) (ct (e (sL.pa c c_1)) f) x * ct (e (sL.pb c c_2)) (ct (e (sL.pa c c_2)) f) x)
  rw [n] at o; unfold kap at this; unfold Er; /-> o : … ≤ … + 0.71 * 1;  this : Numerics.lower 0 ≤ 12 * (… + (7.327 - 4 * 0.71) / 6 / 2 * 1 + …)  ⊢ Numerics.lower 0 - 7.327 ≤ 4 * ((∑ k, ∫ (x : XX 4), DD 0 k f x ^ 2) / 2 - ∑ n ∈ range 6, ∫ (x : XX 4), f x ^ 2 / ‖x 0 - nuc n‖) + 6 * ∫ (x : XX 4), f x ^ 2 / ‖x 0 - x 1‖ -/ linarith only [this,o,w]

end Z
end
noncomputable section namespace Z open MeasureTheory Numerics Finset Filter Topology open Real hiding sqrt open scoped RealInnerProductSpace set_option maxHeartbeats 400000 set_option maxRecDepth 10000
def chi (x:XX 4) := smoothTransition (1-∑ i,‖x i‖^2)
lemma chiS : ContDiff ℝ (⊤:ℕ∞) chi := …  -- left out, as it's much like another proof
lemma chiC : Cc chi := by
  refine ⟨chiS.continuous,.intro (isCompact_closedBall 0 1) fun x h => smoothTransition.zero_of_nonpos ?_⟩
  --> x : XX 4;  h : x ∉ Metric.closedBall 0 1  ⊢ 1 - ∑ i, ‖x i‖ ^ 2 ≤ 0
  contrapose! h; rw [mem_closedBall_zero_iff,pi_norm_le_iff_of_nonneg zero_le_one]; intro i
  --> h : 0 < 1 - ∑ i, ‖x i‖ ^ 2;  i : Fin 4  ⊢ ‖x i‖ ≤ 1
  have := single_le_sum (fun j _ => sq_nonneg ‖x j‖) (mem_univ i); /-> this : ‖x i‖ ^ 2 ≤ ∑ x_1, ‖x x_1‖ ^ 2 -/ nlinarith
lemma Cc.lim {h g:XX 4→ℝ} (c:Cc h) (i:Integrable g) : (∀ e:ℝ,Integrable fun x => h (e•x)*g x) ∧ Continuous fun e:ℝ => ∫ x,h (e•x)*g x := by
  obtain ⟨C,b⟩ := c.bd; have := c.c
  --> C : ℝ;  b : ∀ (x : XX 4), |h x| ≤ C;  this : Continuous h
  have I (e:ℝ) : Integrable fun x => h (e•x)*g x := i.bdd_mul (Continuous.aestronglyMeasurable (by fun_prop)) (.of_forall fun x => b _)
  exact ⟨I,continuous_of_dominated (fun e => (I e).1) (fun e => .of_forall fun x => by rw [norm_mul]; exact mul_le_mul_of_nonneg_right (b _) (norm_nonneg _)) (i.norm.const_mul C) (.of_forall fun x => by fun_prop)⟩
lemma cutoff {f:XX 4→ℝ} (s:ContDiff ℝ (⊤:ℕ∞) f) (A:states.Allowed f) (i:Integrable fun x => f x^2) (t:∀ k,Integrable fun x => DD 0 k f x^2) (v:∀ n,Integrable fun x => f x^2/‖x 0-nuc n‖) (w:Integrable fun x => f x^2/‖x 0-x 1‖) (p:0<∫ x,f x^2) {u} (l:Er f/(∫ x,f x^2)<u) : ∃ g,states.IsState g ∧ Er g<u := by
  let g (e:ℝ) (x) := chi (e•x)*f x
  have S (e) : ContDiff ℝ (⊤:ℕ∞) (g e) := (chiS.comp (contDiff_const_smul e)).mul s
  have g0 : g 0=f := by funext x; /-> x : XX 4  ⊢ g 0 x = f x -/ simp [g,chi]
  have W (w:XX 4→ℝ) (i:Integrable fun x => f x^2/w x) : Continuous fun e => ∫ x,g e x^2/w x := by simpa only [g,mul_pow,mul_div_assoc] using (chiC.sq.lim i).2
  have N : Continuous fun e => ∫ x,g e x^2 := by simpa only [g,mul_pow] using (chiC.sq.lim i).2
  have T (k) : Continuous fun e => ∫ x,DD 0 k (g e) x^2 := by
    have d (e x) : DD 0 k (g e) x=chi (e•x)*DD 0 k f x+f x*(e*DD 0 k chi (e•x)) := by
      have h : HasFDerivAt (g e) _ x := ((chiS.differentiable (by simp) (e•x)).hasFDerivAt.comp x ((hasFDerivAt_id (𝕜:=ℝ) x).const_smul e)).mul (s.differentiable (by simp) x).hasFDerivAt
      --> h : HasFDerivAt (g e) ((chi ∘ HSMul.hSMul e) x • fderiv ℝ f x + f x • fderiv ℝ chi (e • x) ∘SL (e • ContinuousLinearMap.id ℝ (XX 4))) x
      simp [DD,h.fderiv]
    have c := ccD chiS chiC.s 0 k
    --> c : Cc (DD 0 k chi)
    have m : Integrable fun x => f x*DD 0 k f x := ((memLp_two_iff_integrable_sq s.continuous.aestronglyMeasurable).2 i).integrable_mul ((memLp_two_iff_integrable_sq ((s.continuous_fderiv (by simp)).clm_apply continuous_const).aestronglyMeasurable).2 (t k))
    have a := chiC.sq.lim (t k); have b := (chiC.mul c.c).lim m; have c := c.sq.lim i
    --> a : (∀ (e : ℝ), Integrable (fun x => chi (e • x) ^ 2 * DD 0 k f x ^ 2) volume) ∧ Continuous fun e => ∫ (x : XX 4), chi (e • x) ^ 2 * DD 0 k f x ^ 2
    --> b : (∀ (e : ℝ), Integrable (fun x => chi (e • x) * DD 0 k chi (e • x) * (f x * DD 0 k f x)) volume) ∧ Continuous fun e => ∫ (x : XX 4), chi (e • x) * DD 0 k chi (e • x) * (f x * DD 0 k f x)
    --> c : (∀ (e : ℝ), Integrable (fun x => DD 0 k chi (e • x) ^ 2 * f x ^ 2) volume) ∧ Continuous fun e => ∫ (x : XX 4), DD 0 k chi (e • x) ^ 2 * f x ^ 2
    refine ((a.2.add ((continuous_const_mul 2).mul b.2)).add ((continuous_pow 2).mul c.2)).congr fun e => ?_
    --> e : ℝ
    --> ⊢ (((fun e => ∫ (x : XX 4), chi (e • x) ^ 2 * DD 0 k f x ^ 2) + (fun x => 2 * x) * fun e => ∫ (x : XX 4), chi (e • x) * DD 0 k chi (e • x) * (f x * DD 0 k f x)) + (fun a => a ^ 2) * fun e => ∫ (x : XX 4), DD 0 k chi (e • x) ^ 2 * f x ^ 2) e = ∫ (x : XX 4), DD 0 k (g e) x ^ 2
    exact ((((hi (a.1 e)).add ((hi (b.1 e)).cm (2*e))).add ((hi (c.1 e)).cm (e^2))).cg (fun x => by rw [d]; ring) rfl).2.symm
  have E : Continuous fun e => Er (g e) := ((((continuous_finset_sum _ fun k _ => T k).div_const 2).sub (continuous_finset_sum _ fun n _ => W _ (v n))).const_mul 4).add ((W _ w).const_mul 6)
  have E := E.tendsto 0; have N := N.tendsto 0; rw [g0] at E N
  --> E : Tendsto (fun e => Er (g e)) (𝓝 0) (𝓝 (Er f))
  --> N : Tendsto (fun e => ∫ (x : XX 4), g e x ^ 2) (𝓝 0) (𝓝 (∫ (x : XX 4), f x ^ 2))
  obtain ⟨e,e0,a,b⟩ := (((E.div N p.ne').eventually_lt_const l).and (N.eventually_const_lt p)).exists_gt
  --> e : ℝ;  e0 : 0 < e;  a : ((fun e => Er (g e)) / fun e => ∫ (x : XX 4), g e x ^ 2) e < u
  --> b : 0 < ∫ (x : XX 4), g e x ^ 2
  obtain ⟨c,C⟩ : ∃ c:ℝ,c^2=(∫ x,g e x^2)⁻¹ := ⟨_,Real.sq_sqrt (inv_pos.2 b).le⟩
  refine ⟨fun x => c*g e x,⟨contDiff_const.mul (S e),((chiC.s.comp_smul e0.ne').mul_right (f':=f)).mul_left,⟨fun i j n h x => ?_,fun x => ?_⟩,?_⟩,lt_of_eq_of_lt ?_ a⟩
  --> i j : Fin 4;  n : i ≠ j;  h : ↑i < 4 ↔ ↑j < 4;  x : Fin 4 → Space
  --> ⊢ (fun x => c * g e x) (x ∘ ⇑(Equiv.swap i j)) = -(fun x => c * g e x) x
  · have : chi (e•(x∘Equiv.swap i j))=chi (e•x) := congrArg (fun t => smoothTransition (1-t)) (Equiv.sum_comp (Equiv.swap i j) fun i => ‖e•x i‖^2)
    simp only [g,this,A.1 i j n h x]; /-> ⊢ c * (chi (e • x) * -f x) = -(c * (chi (e • x) * f x)) -/ ring
  --> x : Fin 4 → Space
  --> ⊢ (fun x => c * g e x) ((fun r => !₂[-r.ofLp 0, -r.ofLp 2, -r.ofLp 1]) ∘ x) = -1 * (fun x => c * g e x) x
  · have this (r:Space) : ‖!₂[-r 0,-r 2,-r 1]‖^2=‖r‖^2 := by simp [n3]; /-> ⊢ r.ofLp 0 ^ 2 + r.ofLp 2 ^ 2 + r.ofLp 1 ^ 2 = r.ofLp 0 ^ 2 + r.ofLp 1 ^ 2 + r.ofLp 2 ^ 2 -/ ring
    simp only [g,A.2 x,chi,Pi.smul_apply,norm_smul,mul_pow,Function.comp_apply,this]; /-> ⊢ c * ((1 - ∑ x_1, ‖e‖ ^ 2 * ‖x x_1‖ ^ 2).smoothTransition * (-1 * f x)) = -1 * (c * ((1 - ∑ x_1, ‖e‖ ^ 2 * ‖x x_1‖ ^ 2).smoothTransition * f x)) -/ ring
  --> ⊢ ∫ (x : Fin 4 → Space), (fun x => c * g e x) x ^ 2 = 1
  · simp only [mul_pow,integral_const_mul,C,inv_mul_cancel₀ b.ne']
  --> ⊢ (Er fun x => c * g e x) = ((fun e => Er (g e)) / fun e => ∫ (x : XX 4), g e x ^ 2) e
  · have this (k x) : DD 0 k (fun x => c*g e x) x=c*DD 0 k (g e) x := (lin (contDiff_const.mul (S e)) _ _).unique ((lin (S e) _ _).const_mul c)
    simp only [Pi.div_apply,Er,this,mul_pow,mul_div_assoc,integral_const_mul,← mul_sum,C]; ring
lemma gpV (n i j) : HI (fun x => (gp i).1 x*(gp j).1 x*‖x-nuc n‖⁻¹) (gV n i j) :=
  ((hi ((decG (exP i) (cen i-nuc n)).mul (decG (exP j) (cen j-nuc n))).i1).sh (nuc n)).cg (fun x => by simp only [Gs]; rfl) (by simp only [gV,dot_eq]; /-> ⊢ ∫ (x : Space), G (ex i) (cen i - nuc n) x * G (ex j) (cen j - nuc n) x / ‖x‖ = iV (ex i) (ex j) ⟪cen i - nuc n, cen i - nuc n⟫ ⟪cen i - nuc n, cen j - nuc n⟫ ⟪cen j - nuc n, cen j - nuc n⟫ -/ exact (six (exP i) (exP j) _ _).2.2.2.1)
def dG (i:ℕ) (A:Space) (k:Fin 3) (x:Space) := -2*ex i*(x k-A k)*G (ex i) A x
lemma dGd (i A k) : Dec (dG i A k) := (decG (exP i) A).lin _ _ _
lemma gpT (i j) : (∑ k,∫ x,dG i (cen i) k x*dG j (cen j) k x)/2=gT 0 i j := by
  have this (k) : ∫ x,dG i (cen i) k x*dG j (cen j) k x=∫ x,dG j (cen j-nuc 0) k x*dG i (cen i-nuc 0) k x := by
    symm; rw [← integral_sub_right_eq_self _ (nuc 0)]; refine integral_congr_ae (Filter.Eventually.of_forall fun x => ?_); (try dsimp only); simp only [dG,Gs,PiLp.sub_apply]; /-> x : Space  ⊢ -2 * ex j * (x.ofLp k - (nuc 0).ofLp k - ((cen j).ofLp k - (nuc 0).ofLp k)) * G (ex j) (cen j) x * (-2 * ex i * (x.ofLp k - (nuc 0).ofLp k - ((cen i).ofLp k - (nuc 0).ofLp k)) * G (ex i) (cen i) x) = -2 * ex i * (x.ofLp k - (cen i).ofLp k) * G (ex i) (cen i) x * (-2 * ex j * (x.ofLp k - (cen j).ofLp k) * G (ex j) (cen j) x) -/ ring
  simp only [this,gT,dot_eq]; rw [← (six (exP i) (exP j) _ _).2.1]
  --> ⊢ (∑ x, ∫ (x_1 : Space), dG j (cen j - nuc 0) x x_1 * dG i (cen i - nuc 0) x x_1) / 2 = ∫ (x : Space), TG (ex i) (cen i - nuc 0) x * G (ex j) (cen j - nuc 0) x
  have J (k) : HI _ _ := (G_jet (exP j) (cen j-nuc 0) k).ibp (G_jet (exP i) (cen i-nuc 0) k)
  --> J : ∀ (k : Fin 3), HI (fun x => G (ex j) (cen j - nuc 0) x * (-2 * ex i * G (ex i) (cen i - nuc 0) x + -2 * ex i * (x.ofLp k - (cen i - nuc 0).ofLp k) * (-2 * ex i * (x.ofLp k - (cen i - nuc 0).ofLp k) * G (ex i) (cen i - nuc 0) x))) (-∫ (x : Space), -2 * ex j * (x.ofLp k - (cen j - nuc 0).ofLp k) * G (ex j) (cen j - nuc 0) x * (-2 * ex i * (x.ofLp k - (cen i - nuc 0).ofLp k) * G (ex i) (cen i - nuc 0) x))
  refine (((HI.sum univ fun k _ => J k).cm (-1/2)).cg (fun x => ?_) ?_).2.symm
  --> x : Space
  --> ⊢ -1 / 2 * ∑ i_1, G (ex j) (cen j - nuc 0) x * (-2 * ex i * G (ex i) (cen i - nuc 0) x + -2 * ex i * (x.ofLp i_1 - (cen i - nuc 0).ofLp i_1) * (-2 * ex i * (x.ofLp i_1 - (cen i - nuc 0).ofLp i_1) * G (ex i) (cen i - nuc 0) x)) = …
  · rw [TG_eq,← mul_sum]; /-> ⊢ -1 / 2 * (G (ex j) (cen j - nuc 0) x * ∑ i_1, …) = (-∑ i_1, (-2 * ex i * G (ex i) (cen i - nuc 0) x + -2 * ex i * (x.ofLp i_1 - (cen i - nuc 0).ofLp i_1) * (-2 * ex i * (x.ofLp i_1 - (cen i - nuc 0).ofLp i_1) * G (ex i) (cen i - nuc 0) x))) / 2 * G (ex j) (cen j - nuc 0) x -/ ring
  --> ⊢ -1 / 2 * ∑ i_1, -∫ (x : Space), -2 * ex j * (x.ofLp i_1 - (cen j - nuc 0).ofLp i_1) * G (ex j) (cen j - nuc 0) x * (-2 * ex i * (x.ofLp i_1 - (cen i - nuc 0).ofLp i_1) * G (ex i) (cen i - nuc 0) x) = …
  · simp only [dG,sum_neg_distrib]; /-> ⊢ -1 / 2 * -∑ x, ∫ (x_1 : Space), -2 * ex j * (x_1.ofLp x - (cen j - nuc 0).ofLp x) * G (ex j) (cen j - nuc 0) x_1 * (-2 * ex i * (x_1.ofLp x - (cen i - nuc 0).ofLp x) * G (ex i) (cen i - nuc 0) x_1) = (∑ x, ∫ (x_1 : Space), -2 * ex j * (x_1.ofLp x - (cen j - nuc 0).ofLp x) * G (ex j) (cen j - nuc 0) x_1 * (-2 * ex i * (x_1.ofLp x - (cen i - nuc 0).ofLp x) * G (ex i) (cen i - nuc 0) x_1)) / 2 -/ ring

end Z
end
noncomputable section namespace Z open MeasureTheory Numerics Finset Filter Topology open Real hiding sqrt open scoped RealInnerProductSpace set_option maxHeartbeats 400000 set_option maxRecDepth 10000
def ob (g:ℕ→Fn) (a:ℕ) (x:Space) := ∑ p ∈ Finset.range (sU.n), sU.B a p*∑ h ∈ Finset.range (4), ch (sU.ir a) h*g (sU.gi p h) x
def om (v:M2) (a b:ℕ) := ∑ p ∈ Finset.range (sU.n), ∑ q ∈ Finset.range (sU.n), sU.B a p*(∑ g ∈ Finset.range (4), ∑ h ∈ Finset.range (4), ch (sU.ir a) g*v (sU.gi p g) (sU.gi q h)*ch (sU.ir b) h)*sU.B b q
def ph (a:ℕ) : Fn := (sU.orb a).1
lemma phe : ph=ob fun i => G (ex i) (cen i) := by funext a x; /-> a : ℕ;  x : Space  ⊢ ph a x = ob (fun i => G (ex i) (cen i)) a x -/ simp [ph,ob,Sd.orb,Sd.sao,gp,gd]
lemma obI {g:ℕ→Fn} {w:Fn} {v:M2} (h:∀ i j,HI (fun x => g i x*g j x*w x) (v i j)) (a b) : HI (fun x => ob g a x*ob g b x*w x) (om v a b) :=
  HI.bil _ _ fun _ _ _ _ => HI.c2 (HI.bil _ _ fun _ _ _ _ => (h _ _).c2 _ _) _ _
def Ps (u:ℕ→Fn) (x:XX 4) := ∑ c ∈ Finset.range (sU.M), ∑ d ∈ Finset.range (sU.M), ∑ a ∈ Finset.range (sU.M), ∑ b ∈ Finset.range (sU.M), sU.tv a b c d*(u a (x 0)*(ph b (x 1)*ph c (x 2)*ph d (x 3)))
def QU (K:M4) := ∑ c ∈ Finset.range (sU.M), ∑ d ∈ Finset.range (sU.M), qq sU.M K (sl sU.tv c d) (sl sU.tv c d)
def LU (A:M2) := ∑ c ∈ Finset.range (sU.M), ∑ d ∈ Finset.range (sU.M), lq A sU.M sU.M (sl sU.tv c d) (sl sU.tv c d)
def KU (s p q:ℕ) := bk sU (LF hU) s p q/3+sU.RR s p q
lemma upe : upper 0=24*N4 sU.M (YY sU KU) sU.tv := rfl
section
variable (hF:Facts)
include hF
lemma phI {a b} (A:a∈range sU.M) (B:b∈range sU.M) : HI (fun x => ph a x*ph b x) (dl a b) := ⟨((dd _).mul (dd _)).i0,(ip_eq _ _).symm.trans ((okU hF).on (mem_range.1 A) (mem_range.1 B))⟩
lemma Ps2 {u:ℕ→Fn} {w:Space×Space→ℝ} {K:M4} (h:∀ a e,∀ b∈range sU.M,∀ f∈range sU.M,HI (fun z => (u a z.1*ph b z.2)*(u e z.1*ph f z.2)*w z) (K a b e f)) : HI (fun x => Ps u x^2*w (x 0,x 1)) (QU K) := by
  have : HI (fun x => Ps u x*Ps u x*w (x 0,x 1)) (∑ c ∈ Finset.range (sU.M), ∑ i ∈ Finset.range (sU.M), ∑ d ∈ Finset.range (sU.M), ∑ j ∈ Finset.range (sU.M), ∑ a ∈ Finset.range (sU.M), ∑ e ∈ Finset.range (sU.M), ∑ b ∈ Finset.range (sU.M), ∑ f ∈ Finset.range (sU.M), sU.tv a b c d*(K a b e f*(dl c i*dl d j))*sU.tv e f i j) :=
    HI.bil _ _ fun c C i I => HI.bil _ _ fun d D j J => HI.bil _ _ fun a _ e _ => HI.bil _ _ fun b B f F => HI.c2 (((h a e b B f F).p4 (phI hF C I) (phI hF D J)).cg (fun x => by ring) rfl) _ _
  refine this.cg (fun x => by ring) ?_
  --> ⊢ ∑ c ∈ range sU.M, ∑ i ∈ range sU.M, ∑ d ∈ range sU.M, ∑ j ∈ range sU.M, ∑ a ∈ range sU.M, ∑ e ∈ range sU.M, ∑ b ∈ range sU.M, ∑ f ∈ range sU.M, sU.tv a b c d * (K a b e f * (dl c i * dl d j)) * sU.tv e f i j = QU K
  unfold QU qq; refine Finset.sum_congr rfl fun c hc => ?_; rw [sum_eq_single_of_mem c hc fun t _ n => by simp [dl,n.symm]]
  --> c : ℕ;  hc : c ∈ range sU.M
  --> ⊢ ∑ d ∈ range sU.M, ∑ j ∈ range sU.M, ∑ a ∈ range sU.M, ∑ e ∈ range sU.M, ∑ b ∈ range sU.M, ∑ f ∈ range sU.M, sU.tv a b c d * (K a b e f * (dl c c * dl d j)) * sU.tv e f c j = ∑ d ∈ range sU.M, ∑ a ∈ range sU.M, ∑ b ∈ range sU.M, ∑ e ∈ range sU.M, ∑ f ∈ range sU.M, sl sU.tv c d a b * K a b e f * sl sU.tv c d e f
  refine Finset.sum_congr rfl fun d hd => ?_; rw [sum_eq_single_of_mem d hd fun t _ n => by simp [dl,n.symm]]
  --> d : ℕ;  hd : d ∈ range sU.M
  --> ⊢ ∑ a ∈ range sU.M, ∑ e ∈ range sU.M, ∑ b ∈ range sU.M, ∑ f ∈ range sU.M, sU.tv a b c d * (K a b e f * (dl c c * dl d d)) * sU.tv e f c d = …
  refine Finset.sum_congr rfl fun a ha => ?_; rw [sum_comm]; /-> a : ℕ;  ha : a ∈ range sU.M  ⊢ ∑ y ∈ range sU.M, ∑ x ∈ range sU.M, ∑ f ∈ range sU.M, sU.tv a y c d * (K a y x f * (dl c c * dl d d)) * sU.tv x f c d = … -/ simp [dl,sl]
lemma Ps1 {u:ℕ→Fn} {w:Fn} {A:M2} (h:∀ a e,HI (fun x => u a x*u e x*w x) (A a e)) : HI (fun x => Ps u x^2*w (x 0)) (LU A) := by
  refine (Ps2 hF (u:=u) (w:=fun z => w z.1) (K:=fun a b e f => A a e*dl b f) fun a e b B f F => ((h a e).pr (phI hF B F)).cg (fun z => by ring) rfl).cg (fun _ => rfl) ?_
  --> ⊢ (QU fun a b e f => A a e * dl b f) = LU A
  unfold QU LU qq lq; refine Finset.sum_congr rfl fun c hc => Finset.sum_congr rfl fun d hd => ?_; rw [sum_comm]; refine Finset.sum_congr rfl fun b hb => Finset.sum_congr rfl fun a ha => Finset.sum_congr rfl fun e he => ?_; /-> c : ℕ;  hc : c ∈ range sU.M;  d : ℕ;  hd : d ∈ range sU.M;  b : ℕ;  hb : b ∈ range sU.M;  a : ℕ;  ha : a ∈ range sU.M;  e : ℕ;  he : e ∈ range sU.M  ⊢ ∑ f ∈ range sU.M, sl sU.tv c d a b * (fun a b e f => A a e * dl b f) a b e f * sl sU.tv c d e f = sl sU.tv c d a b * A a e * sl sU.tv c d e b -/ simp [dl,mem_range.1 hb]
lemma PsA : states.Allowed (Ps ph) := by
  have A := sU.anti
  --> A : Anti sU.tv
  have a (x y z w) : Ps ph ![y,x,z,w]= -Ps ph ![x,y,z,w] := by
    simp only [Ps,← sum_neg_distrib,Matrix.cons_val]; refine Finset.sum_congr rfl fun c hc => Finset.sum_congr rfl fun d hd => ?_; rw [sum_comm]; refine Finset.sum_congr rfl fun a ha => Finset.sum_congr rfl fun b hb => ?_; rw [A.p]; /-> c : ℕ;  hc : c ∈ range sU.M;  d : ℕ;  hd : d ∈ range sU.M;  a : ℕ;  ha : a ∈ range sU.M;  b : ℕ;  hb : b ∈ range sU.M  ⊢ -sU.tv a b c d * (ph b y * (ph a x * ph c z * ph d w)) = -(sU.tv a b c d * (ph a x * (ph b y * ph c z * ph d w))) -/ ring
  have c (x y z w) : Ps ph ![x,y,w,z]= -Ps ph ![x,y,z,w] := by
    simp only [Ps,← sum_neg_distrib,Matrix.cons_val]; rw [sum_comm]; refine Finset.sum_congr rfl fun c hc => Finset.sum_congr rfl fun d hd => Finset.sum_congr rfl fun a ha => Finset.sum_congr rfl fun b hb => ?_; rw [A.r]; /-> c : ℕ;  hc : c ∈ range sU.M;  d : ℕ;  hd : d ∈ range sU.M;  a : ℕ;  ha : a ∈ range sU.M;  b : ℕ;  hb : b ∈ range sU.M  ⊢ -sU.tv a b c d * (ph a x * (ph b y * ph d w * ph c z)) = -(sU.tv a b c d * (ph a x * (ph b y * ph c z * ph d w))) -/ ring
  have b (x y z w) : Ps ph ![x,z,y,w]= -Ps ph ![x,y,z,w] := by
    simp only [Ps,← sum_neg_distrib,Matrix.cons_val]; rw [sw4]; symm; rw [sw4]; refine Finset.sum_congr rfl fun a ha => ?_; rw [sum_comm]; refine Finset.sum_congr rfl fun b hb => Finset.sum_congr rfl fun c hc => Finset.sum_congr rfl fun d hd => ?_; rw [A.q]; /-> a : ℕ;  ha : a ∈ range sU.M;  b : ℕ;  hb : b ∈ range sU.M;  c : ℕ;  hc : c ∈ range sU.M;  d : ℕ;  hd : d ∈ range sU.M  ⊢ -(-sU.tv a b c d * (ph a x * (ph c y * ph b z * ph d w))) = sU.tv a b c d * (ph a x * (ph b z * ph c y * ph d w)) -/ ring
  constructor
  --> ⊢ (molecule 4 4 nuclei).Allowed (Ps ph)
  · intro i j n _ x
    --> i j : Fin 4;  n : i ≠ j;  a✝ : ↑i < 4 ↔ ↑j < 4;  x : Fin 4 → Space
    --> ⊢ Ps ph (x ∘ ⇑(Equiv.swap i j)) = -Ps ph x
    have e (x:XX 4) : Ps ph x=Ps ph ![x 0,x 1,x 2,x 3] := rfl
    rw [e x,e (x∘_)]
    --> ⊢ Ps ph ![(x ∘ ⇑(Equiv.swap i j)) 0, (x ∘ ⇑(Equiv.swap i j)) 1, (x ∘ ⇑(Equiv.swap i j)) 2, (x ∘ ⇑(Equiv.swap i j)) 3] = -Ps ph ![x 0, x 1, x 2, x 3]
    wlog l:i<j generalizing i j
    --> this : ∀ (i j : Fin 4), i ≠ j → (↑i < 4 ↔ ↑j < 4) → i < j → Ps ph ![(x ∘ ⇑(Equiv.swap i j)) 0, (x ∘ ⇑(Equiv.swap i j)) 1, (x ∘ ⇑(Equiv.swap i j)) 2, (x ∘ ⇑(Equiv.swap i j)) 3] = -Ps ph ![x 0, x 1, x 2, x 3]
    --> l : ¬i < j
    · rw [Equiv.swap_comm]; /-> ⊢ Ps ph ![(x ∘ ⇑(Equiv.swap j i)) 0, (x ∘ ⇑(Equiv.swap j i)) 1, (x ∘ ⇑(Equiv.swap j i)) 2, (x ∘ ⇑(Equiv.swap j i)) 3] = -Ps ph ![x 0, x 1, x 2, x 3] -/ exact this j i n.symm (by simp) (by omega)
    --> l : i < j
    fin_cases i <;> fin_cases j <;> simp at l <;> simp [Equiv.swap_apply_def]
    --> n : (fun i => i) ⟨0, ⋯⟩ ≠ (fun i => i) ⟨1, ⋯⟩
    --> a✝ : ↑((fun i => i) ⟨0, ⋯⟩) < 4 ↔ ↑((fun i => i) ⟨1, ⋯⟩) < 4;  l : True
    --> ⊢ Ps ph ![x 1, x 0, x 2, x 3] = -Ps ph ![x 0, x 1, x 2, x 3]
    · rw [a]
    --> n : (fun i => i) ⟨0, ⋯⟩ ≠ (fun i => i) ⟨2, ⋯⟩
    --> a✝ : ↑((fun i => i) ⟨0, ⋯⟩) < 4 ↔ ↑((fun i => i) ⟨2, ⋯⟩) < 4;  l : True
    --> ⊢ Ps ph ![x 2, x 1, x 0, x 3] = -Ps ph ![x 0, x 1, x 2, x 3]
    · rw [a,b,a]; /-> ⊢ - - -Ps ph ![x 0, x 1, x 2, x 3] = -Ps ph ![x 0, x 1, x 2, x 3] -/ ring
    --> n : (fun i => i) ⟨0, ⋯⟩ ≠ (fun i => i) ⟨3, ⋯⟩
    --> a✝ : ↑((fun i => i) ⟨0, ⋯⟩) < 4 ↔ ↑((fun i => i) ⟨3, ⋯⟩) < 4;  l : True
    --> ⊢ Ps ph ![x 3, x 1, x 2, x 0] = -Ps ph ![x 0, x 1, x 2, x 3]
    · rw [a,b,c,b,a]; /-> ⊢ - - - - -Ps ph ![x 0, x 1, x 2, x 3] = -Ps ph ![x 0, x 1, x 2, x 3] -/ ring
    --> n : (fun i => i) ⟨1, ⋯⟩ ≠ (fun i => i) ⟨2, ⋯⟩
    --> a✝ : ↑((fun i => i) ⟨1, ⋯⟩) < 4 ↔ ↑((fun i => i) ⟨2, ⋯⟩) < 4;  l : True
    --> ⊢ Ps ph ![x 0, x 2, x 1, x 3] = -Ps ph ![x 0, x 1, x 2, x 3]
    · rw [b]
    --> n : (fun i => i) ⟨1, ⋯⟩ ≠ (fun i => i) ⟨3, ⋯⟩
    --> a✝ : ↑((fun i => i) ⟨1, ⋯⟩) < 4 ↔ ↑((fun i => i) ⟨3, ⋯⟩) < 4;  l : True
    --> ⊢ Ps ph ![x 0, x 3, x 2, x 1] = -Ps ph ![x 0, x 1, x 2, x 3]
    · rw [b,c,b]; ring
    --> n : (fun i => i) ⟨2, ⋯⟩ ≠ (fun i => i) ⟨3, ⋯⟩
    --> a✝ : ↑((fun i => i) ⟨2, ⋯⟩) < 4 ↔ ↑((fun i => i) ⟨3, ⋯⟩) < 4;  l : True
    --> ⊢ Ps ph ![x 0, x 1, x 3, x 2] = -Ps ph ![x 0, x 1, x 2, x 3]
    · rw [c]
  --> ⊢ (fun ψ => HasSign (fun r => !₂[-r.ofLp 0, -r.ofLp 2, -r.ofLp 1]) (-1) ψ) (Ps ph)
  · intro x; have H := okU hF
    --> x : Fin 4 → Space;  H : sU.OK
    --> ⊢ Ps ph ((fun r => !₂[-r.ofLp 0, -r.ofLp 2, -r.ofLp 1]) ∘ x) = -1 * Ps ph x
    simp only [mv3 hF,Ps,mul_sum,Function.comp_apply]; refine Finset.sum_congr rfl fun c hc => Finset.sum_congr rfl fun d hd => Finset.sum_congr rfl fun a ha => Finset.sum_congr rfl fun b hb => ?_
    --> c : ℕ;  hc : c ∈ range sU.M;  d : ℕ;  hd : d ∈ range sU.M;  a : ℕ;  ha : a ∈ range sU.M;  b : ℕ
    --> hb : b ∈ range sU.M
    --> ⊢ sU.tv a b c d * (ph a ((mv 3) (x 0)) * (ph b ((mv 3) (x 1)) * ph c ((mv 3) (x 2)) * ph d ((mv 3) (x 3)))) = -1 * (sU.tv a b c d * (ph a (x 0) * (ph b (x 1) * ph c (x 2) * ph d (x 3))))
    by_cases z:sU.i4 a b c d=1; swap; /-> z : ¬sU.i4 a b c d = 1 -/ simp [sU.tv0 z]
    --> z : sU.i4 a b c d = 1
    have m (a b) : ch (xo a b) 3=ch a 3*ch b 3 := by
      have := xm a b; unfold ch; split_ifs <;> first | omega | norm_num
    have o : ch (sU.i4 a b c d) 3= -1 := by simp [z,ch]
    have v {a} (h:a∈range sU.M) (x) : ph a (mv 3 x)=ch (sU.ir a) 3*ph a x := H.orbmv 3 (by norm_num) (mem_range.1 h) x
    rw [← o,v ha,v hb,v hc,v hd]; simp only [Sd.i4,m]; /-> ⊢ sU.tv a b c d * (ch (sU.ir a) 3 * ph a (x 0) * (ch (sU.ir b) 3 * ph b (x 1) * (ch (sU.ir c) 3 * ph c (x 2)) * (ch (sU.ir d) 3 * ph d (x 3)))) = ch (sU.ir a) 3 * ch (sU.ir b) 3 * (ch (sU.ir c) 3 * ch (sU.ir d) 3) * … -/ ring
lemma upp {u} (l:upper 0/normU<u) : ∃ g,states.IsState g ∧ Er g<u := by
  have H := okU hF
  --> H : sU.OK
  have s : ContDiff ℝ (⊤:ℕ∞) (Ps ph) := by
    have this (a) : ContDiff ℝ (⊤:ℕ∞) (ph a) := by rw [phe]; unfold ob; /-> ⊢ ContDiff ℝ ↑⊤ fun x => ∑ p ∈ range sU.n, sU.B a p * ∑ h ∈ range 4, ch (sU.ir a) h * (fun i => G (ex i) (cen i)) (sU.gi p h) x -/ fun_prop
    unfold Ps; /-> ⊢ ContDiff ℝ ↑⊤ fun x => ∑ c ∈ range sU.M, ∑ d ∈ range sU.M, ∑ a ∈ range sU.M, ∑ b ∈ range sU.M, sU.tv a b c d * (ph a (x 0) * (ph b (x 1) * ph c (x 2) * ph d (x 3))) -/ fun_prop
  have d (k x) : DD 0 k (Ps ph) x=Ps (ob fun i => dG i (cen i) k) x := by
    refine (lin s _ _).unique ?_
    --> ⊢ HasDerivAt (fun t => Ps ph (x + t • Pi.single 0 (ee k))) (Ps (ob fun i => dG i (cen i) k) x) 0
    simp only [Ps,Pi.add_apply,Pi.smul_apply,Pi.single_apply,Fin.reduceEq,if_true,if_false,smul_zero,add_zero]
    --> ⊢ HasDerivAt (fun t => ∑ x_1 ∈ range sU.M, ∑ x_2 ∈ range sU.M, ∑ x_3 ∈ range sU.M, ∑ x_4 ∈ range sU.M, sU.tv x_3 x_4 x_1 x_2 * (ph x_3 (x 0 + t • ee k) * (ph x_4 (x 1) * ph x_1 (x 2) * ph x_2 (x 3)))) (∑ c ∈ range sU.M, ∑ d ∈ range sU.M, ∑ a ∈ range sU.M, ∑ b ∈ range sU.M, sU.tv a b c d * (ob (fun i => dG i (cen i) k) a (x 0) * (ph b (x 1) * ph c (x 2) * ph d (x 3)))) 0
    iterate 4 refine HasDerivAt.fun_sum fun _ _ => ?_
    --> x✝⁷ : ℕ;  x✝⁶ : x✝⁷ ∈ range sU.M;  x✝⁵ : ℕ;  x✝⁴ : x✝⁵ ∈ range sU.M;  x✝³ : ℕ;  x✝² : x✝³ ∈ range sU.M
    --> x✝¹ : ℕ;  x✝ : x✝¹ ∈ range sU.M
    --> ⊢ HasDerivAt (fun t => sU.tv x✝³ x✝¹ x✝⁷ x✝⁵ * (ph x✝³ (x 0 + t • ee k) * (ph x✝¹ (x 1) * ph x✝⁷ (x 2) * ph x✝⁵ (x 3)))) (sU.tv x✝³ x✝¹ x✝⁷ x✝⁵ * (ob (fun i => dG i (cen i) k) x✝³ (x 0) * (ph x✝¹ (x 1) * ph x✝⁷ (x 2) * ph x✝⁵ (x 3)))) 0
    refine (HasDerivAt.mul_const ?_ _).const_mul _
    --> ⊢ HasDerivAt (fun t => ph x✝³ (x 0 + t • ee k)) (ob (fun i => dG i (cen i) k) x✝³ (x 0)) 0
    rw [phe]; /-> ⊢ HasDerivAt (fun t => ob (fun i => G (ex i) (cen i)) x✝³ (x 0 + t • ee k)) … 0 -/ exact HasDerivAt.fun_sum fun _ _ => (HasDerivAt.fun_sum fun _ _ => (G_d _ _ _ _).const_mul _).const_mul _
  have o {f g:Fn} (a:Dec f) (b:Dec g) : HI (fun x => f x*g x*1) (∫ x,f x*g x) := (hi (a.mul b).i0).cg (by simp) rfl
  have N : HI (fun x => Ps ph x^2) normU := by
    refine (Ps1 hF (u:=ph) fun a b => o (dd (sU.orb a)) (dd (sU.orb b))).cg (by simp) ?_
    --> ⊢ (LU fun a b => ∫ (x : Space), ph a x * ph b x) = normU
    change _=∑ a ∈ Finset.range (sU.M), ∑ b ∈ Finset.range (sU.M), ∑ c ∈ Finset.range (sU.M), ∑ d ∈ Finset.range (sU.M), sU.tv a b c d^2
    --> ⊢ … = ∑ a ∈ range sU.M, ∑ b ∈ range sU.M, ∑ c ∈ range sU.M, ∑ d ∈ range sU.M, sU.tv a b c d ^ 2
    rw [sw4]; unfold LU lq; refine Finset.sum_congr rfl fun c hc => Finset.sum_congr rfl fun d hd => ?_; rw [sum_comm]; refine Finset.sum_congr rfl fun a ha => Finset.sum_congr rfl fun b hb => ?_
    --> c : ℕ;  hc : c ∈ range sU.M;  d : ℕ;  hd : d ∈ range sU.M;  a : ℕ;  ha : a ∈ range sU.M;  b : ℕ
    --> hb : b ∈ range sU.M
    --> ⊢ ∑ e ∈ range sU.M, sl sU.tv c d a b * (fun a b => ∫ (x : Space), ph a x * ph b x) a e * sl sU.tv c d e b = sU.tv a b c d ^ 2
    rw [pow_two,← dsum ha fun e => sU.tv a b c d*sU.tv e b c d]; refine Finset.sum_congr rfl fun e he => ?_; rw [← (phI hF ha he).2]; simp only [sl,ph]; /-> e : ℕ;  he : e ∈ range sU.M  ⊢ (sU.tv a b c d * ∫ (x : Space), ↑(sU.orb a) x * ↑(sU.orb e) x) * sU.tv e b c d = (∫ (x : Space), ↑(sU.orb a) x * ↑(sU.orb e) x) * (sU.tv a b c d * sU.tv e b c d) -/ ring
  let t (k) := om fun i j => ∫ x,dG i (cen i) k x*dG j (cen j) k x
  have T (k) : HI (fun x => DD 0 k (Ps ph) x^2) (LU (t k)) := (Ps1 hF (obI fun i j => o (dGd i (cen i) k) (dGd j (cen j) k))).cg (by simp [d]) rfl
  have V (n) : HI (fun x => Ps ph x^2/‖x 0-nuc n‖) (LU (om (gV n))) := by rw [phe]; /-> ⊢ HI (fun x => Ps (ob fun i => G (ex i) (cen i)) x ^ 2 / ‖x 0 - nuc n‖) (LU (om (gV n))) -/ exact Ps1 hF (obI (gpV n))
  have K : Kr (fun r => r⁻¹) sU.kern := krC
  have W : HI (fun x => Ps ph x^2/‖x 0-x 1‖) (QU (VK sU K)) := Ps2 hF (u:=ph) (w:=fun z => ‖z.1-z.2‖⁻¹) fun a e b _ f _ => hV sU K a b e f
  refine cutoff s (PsA hF) N.1 (fun k => (T k).1) (fun n => (V n).1) W.1 (by rw [N.2]; exact hF.2.2.2.2.2.2.2.2.2.2.2.2.2.2.2.2.2.1) (lt_of_eq_of_lt ?_ l)
  --> ⊢ Er (Ps ph) / ∫ (x : XX 4), Ps ph x ^ 2 = Numerics.upper 0 / normU
  rw [N.2]; refine congrArg (·/normU) ?_
  --> ⊢ Er (Ps ph) = Numerics.upper 0
  have h (a b) : hU a b=(∑ k,t k a b)/2-∑ n ∈ Finset.range (6), om (gV n) a b := by
    change (∑ p ∈ Finset.range (sU.n), sU.B a p*∑ g ∈ Finset.range (4), ch (sU.ir a) g*∑ q ∈ Finset.range (sU.n), sU.B b q*∑ h ∈ Finset.range (4), ch (sU.ir b) h*(gT 0 (sU.gi p g) (sU.gi q h)-∑ n ∈ Finset.range (6), gV n (sU.gi p g) (sU.gi q h)))=_
    --> ⊢ ∑ p ∈ range sU.n, sU.B a p * ∑ g ∈ range 4, ch (sU.ir a) g * ∑ q ∈ range sU.n, sU.B b q * ∑ h ∈ range 4, ch (sU.ir b) h * (gT 0 (sU.gi p g) (sU.gi q h) - ∑ n ∈ range 6, gV n (sU.gi p g) (sU.gi q h)) = …
    simp only [← gpT,Fin.sum_univ_three,Finset.sum_range (n:=6),Fin.sum_univ_six]
    simp only [t,om,mul_sum,sum_mul,← sum_add_distrib,sum_div,← sum_sub_distrib]; refine Finset.sum_congr rfl fun p hp => ?_; rw [sum_comm]; refine Finset.sum_congr rfl fun q hq => Finset.sum_congr rfl fun g hg => Finset.sum_congr rfl fun h hh => ?_; /-> p : ℕ;  hp : p ∈ range sU.n;  q : ℕ;  hq : q ∈ range sU.n;  g : ℕ;  hg : g ∈ range 4;  h : ℕ;  hh : h ∈ range 4  ⊢ (long) -/ ring
  have e : (∑ k,LU (t k))/2-∑ n ∈ Finset.range (6), LU (om (gV n))=LU hU := by
    simp only [LU,lq,h,Fin.sum_univ_three,Finset.sum_range (n:=6),Fin.sum_univ_six]
    simp only [← sum_add_distrib,sum_div,← sum_sub_distrib]; refine Finset.sum_congr rfl fun c hc => Finset.sum_congr rfl fun d hd => Finset.sum_congr rfl fun b hb => Finset.sum_congr rfl fun a ha => Finset.sum_congr rfl fun e he => ?_; /-> c : ℕ;  hc : c ∈ range sU.M;  d : ℕ;  hd : d ∈ range sU.M;  b : ℕ;  hb : b ∈ range sU.M;  a : ℕ;  ha : a ∈ range sU.M;  e : ℕ;  he : e ∈ range sU.M  ⊢ (long) -/ ring
  simp only [Er,fun k => (T k).2,fun n => (V n).2,W.2,e]
  --> ⊢ 4 * LU hU + 6 * QU (VK sU K) = Numerics.upper 0
  rw [upe,show (24:ℝ)=12*2 by norm_num,mul_assoc,← YYe H KU sU.anti]
  --> ⊢ 4 * LU hU + 6 * QU (VK sU K) = 12 * ∑ c ∈ range sU.M, ∑ d ∈ range sU.M, bq sU KU (sl sU.tv c d) (sl sU.tv c d)
  simp only [LU,QU,mul_sum,← sum_add_distrib]; refine Finset.sum_congr rfl fun c hc => Finset.sum_congr rfl fun d hd => ?_
  --> c : ℕ;  hc : c ∈ range sU.M;  d : ℕ;  hd : d ∈ range sU.M
  --> ⊢ 4 * lq hU sU.M sU.M (sl sU.tv c d) (sl sU.tv c d) + 6 * qq sU.M (VK sU K) (sl sU.tv c d) (sl sU.tv c d) = 12 * …
  have A := sU.anti.an c d
  --> A : An (sl sU.tv c d)
  let R : M4 := fun a b e f => LF hU a b e f/3+(VK sU K a b e f-VK sU K a b f e)
  have q := qb H A A R fun a _ b _ e _ f _ => ⟨by simp only [R,LF]; rw [Vs sU K a b,Vs sU K a b]; ring,by simp only [R,LF]; ring,fun n => by
    --> a : ℕ;  x✝³ : a < sU.M;  b : ℕ;  x✝² : b < sU.M;  e : ℕ;  x✝¹ : e < sU.M;  f : ℕ;  x✝ : f < sU.M
    --> n : xo (sU.ir a) (sU.ir b) ≠ xo (sU.ir e) (sU.ir f)
    --> ⊢ sl sU.tv c d a b * R a b e f * sl sU.tv c d e f = 0
    by_cases z:xo (sU.ir a) (sU.ir b)=sU.bl c d
    --> z : xo (sU.ir a) (sU.ir b) = sU.bl c d
    · simp [sl,sU.tv1 (z ▸ n.symm)]
    --> z : ¬xo (sU.ir a) (sU.ir b) = sU.bl c d
    · simp [sl,sU.tv1 z]⟩
  --> q : qq sU.M R (sl sU.tv c d) (sl sU.tv c d) = 4 * bq sU (bk sU R) (sl sU.tv c d) (sl sU.tv c d)
  generalize sl sU.tv c d=x at *
  --> x : M2;  A : An x;  q : qq sU.M R x x = 4 * bq sU (bk sU R) x x
  --> ⊢ 4 * lq hU sU.M sU.M x x + 6 * qq sU.M (VK sU K) x x = 12 * bq sU KU x x
  have b : bq sU (bk sU R) x x=bq sU KU x x := by unfold bq; refine Finset.sum_congr rfl fun s hs => Finset.sum_congr rfl fun p hp => Finset.sum_congr rfl fun q hq => ?_; /-> s : ℕ;  hs : s ∈ range 4;  p : ℕ;  hp : p ∈ range (sU.np s);  q : ℕ;  hq : q ∈ range (sU.np s)  ⊢ x (sU.pa s p) (sU.pb s p) * bk sU R s p q * x (sU.pa s q) (sU.pb s q) = x (sU.pa s p) (sU.pb s p) * KU s p q * x (sU.pa s q) (sU.pb s q) -/ simp only [bk,R,KU,RRe H K hs hs hp hq,dl,if_true,one_mul]
  have r : qq sU.M R x x=qq sU.M (LF hU) x x/3+(qq sU.M (VK sU K) x x-qq sU.M (fun a b e f => VK sU K a b f e) x x) := by
    simp only [qq,R,sum_div,← sum_sub_distrib,← sum_add_distrib]; refine Finset.sum_congr rfl fun a ha => Finset.sum_congr rfl fun b hb => Finset.sum_congr rfl fun e he => Finset.sum_congr rfl fun f hf => ?_; /-> a : ℕ;  ha : a ∈ range sU.M;  b : ℕ;  hb : b ∈ range sU.M;  e : ℕ;  he : e ∈ range sU.M;  f : ℕ;  hf : f ∈ range sU.M  ⊢ x a b * (LF hU a b e f / 3 + (VK sU K a b e f - VK sU K a b f e)) * x e f = x a b * LF hU a b e f * x e f / 3 + (x a b * VK sU K a b e f * x e f - x a b * VK sU K a b f e * x e f) -/ ring
  linarith only [q,b,r,qLF A A sU.M hU,qsr A sU.M (VK sU K) x]
end

end Z
end
noncomputable section namespace Z open MeasureTheory Numerics Finset Filter Topology open Real hiding sqrt open scoped RealInnerProductSpace set_option maxHeartbeats 400000 set_option maxRecDepth 10000
lemma fin (hF:Facts) : Claim (-1.34486683) ∧ ¬Claim (-1.3395938) := by
  have u : upper 0/normU+EN< -1.3395938 := by have := hF.2.2.2.2.2.2.2.2.2.2.2.2.2.2.2.2.2.2.1; norm_num at this ⊢; /-> this : Numerics.upper 0 / normU + EN < -(6697969 / 5000000)  ⊢ Numerics.upper 0 / normU + EN < -(6697969 / 5000000) -/ exact this
  have l : -1.34486683≤lower 0-7.327+EN ∧ EN<7 := by have := hF.2.2.2.2.2.2.2.2.2.2.2.2.2.2.2.2.2.2.2.2.2.2.2.2.2.2.2.2.2.2.2.2.2.2.2.2.2.2.2.1; norm_num at this ⊢; /-> this : -(134486683 / 100000000) ≤ Numerics.lower 0 - 7327 / 1000 + EN ∧ EN < 7  ⊢ -(134486683 / 100000000) ≤ Numerics.lower 0 - 7327 / 1000 + EN ∧ EN < 7 -/ exact this
  have e {f} (h:states.IsState f) := ener hF h (Cc.mk h.1.continuous h.2.1).sq.ee
  --> e : ∀ {f : (Fin 4 → Space) → ℝ}, states.IsState f → states.energy f = Er f + EN
  have b : ∀ x∈states.energy '' {f | states.IsState f},-1.34486683≤x := by
    rintro _ ⟨f,h,rfl⟩
    --> f : (Fin 4 → Space) → ℝ;  h : f ∈ {f | states.IsState f}  ⊢ -1.34486683 ≤ states.energy f
    have := low hF (by linarith [l.1,l.2]) h
    --> this : Numerics.lower 0 - 7.327 ≤ Er f
    rw [e h]; /-> ⊢ -1.34486683 ≤ Er f + EN -/ linarith [l.1]
  obtain ⟨g,h,k⟩ := upp hF (u:= -1.3395938-EN) (by linarith)
  --> g : (Fin 4 → Space) → ℝ;  h : states.IsState g;  k : Er g < -1.3395938 - EN
  refine ⟨le_csInf ⟨_,g,h,rfl⟩ b,not_le.2 ((csInf_le ⟨_,b⟩ ⟨g,h,rfl⟩).trans_lt ?_)⟩
  --> ⊢ states.energy g < -1.3395938
  rw [e h]; /-> ⊢ Er g + EN < -1.3395938 -/ linarith

end Z
end
theorem main : Facts → Claim (-1.34486683) ∧ ¬Claim (-1.3395938) :=
  Z.fin
```
